# Restricted Hartree-Fock energy of C₄H₇B: bounds proved in Lean

## Problem

I want rigorous lower and upper bounds on the restricted Hartree-Fock energy of the molecule C₄H₇B (SMILES C=CC=BC), in hartree. I mean the global infimum over 18 real orthonormal orbitals that each hold two electrons, with no spatial symmetry imposed. The model is nonrelativistic, with no basis set. The nuclei are fixed points, and the energy includes their repulsion. The Lean file below gives their positions in bohr.

## Result

The exact value is between -213.783 and -180.05. The bounds differ by 16% of the size of the lower one.

## The claim in Lean 4

```lean
import Mathlib

open MeasureTheory

abbrev Space := EuclideanSpace ℝ (Fin 3)

/-- `N` quantum particles: their masses, their potential energy, and a condition on their wave function. -/
structure Particles (N : ℕ) where
  mass : Fin N → ℝ
  potential : (Fin N → Space) → ℝ
  Allowed : ((Fin N → Space) → ℝ) → Prop

def Particles.IsState {N : ℕ} (S : Particles N) (ψ : (Fin N → Space) → ℝ) : Prop :=
  ContDiff ℝ (⊤ : ℕ∞) ψ ∧ HasCompactSupport ψ ∧ S.Allowed ψ ∧ ∫ x, ψ x ^ 2 = 1

noncomputable def kinetic {N : ℕ} (mass : Fin N → ℝ) (ψ : (Fin N → Space) → ℝ)
    (x : Fin N → Space) : ℝ :=
  ∑ i, ∑ k, fderiv ℝ ψ x (Pi.single i (EuclideanSpace.single k 1)) ^ 2 / (2 * mass i)

noncomputable def Particles.energy {N : ℕ} (S : Particles N) (ψ : (Fin N → Space) → ℝ) : ℝ :=
  ∫ x, (kinetic S.mass ψ x + S.potential x * ψ x ^ 2)

noncomputable def Particles.groundEnergy {N : ℕ} (S : Particles N) : ℝ :=
  sInf (S.energy '' {ψ | S.IsState ψ})

/-- The Pauli principle for electrons, of which the first `up` have spin up and the rest spin down. -/
def Pauli {N : ℕ} (up : ℕ) (ψ : (Fin N → Space) → ℝ) : Prop :=
  ∀ i j : Fin N, i ≠ j → (i.val < up ↔ j.val < up) → ∀ x, ψ (x ∘ Equiv.swap i j) = -ψ x

/-- The Coulomb energy of electrons at `x`, among nuclei given as (charge, position). -/
noncomputable def coulomb {N : ℕ} (nuclei : List (ℝ × Space)) (x : Fin N → Space) : ℝ :=
  ∑ i, ((∑ j ∈ Finset.Iio i, 1 / ‖x i - x j‖) - (nuclei.map fun n => n.1 / ‖x i - n.2‖).sum)

/-- The Coulomb repulsion of the nuclei, with each pair counted once. -/
noncomputable def nuclearRepulsion : List (ℝ × Space) → ℝ
  | [] => 0
  | n :: rest => (rest.map fun m => n.1 * m.1 / ‖n.2 - m.2‖).sum + nuclearRepulsion rest

/-- `N` electrons, `up` of them with spin up, among fixed nuclei. -/
noncomputable def molecule (N up : ℕ) (nuclei : List (ℝ × Space)) : Particles N where
  mass _ := 1
  potential x := coulomb nuclei x + nuclearRepulsion nuclei
  Allowed := Pauli up

/-- The same particles, with a further condition on their wave function. -/
def Particles.restrict {N : ℕ} (S : Particles N) (P : ((Fin N → Space) → ℝ) → Prop) : Particles N :=
  { S with Allowed := fun ψ => S.Allowed ψ ∧ P ψ }

/-- The same particles, with `V` added to their potential energy. -/
def Particles.perturb {N : ℕ} (S : Particles N) (V : (Fin N → Space) → ℝ) : Particles N :=
  { S with potential := fun x => S.potential x + V x }

/-- The energy levels, by the min-max principle. They are counted from 0, with multiplicity. -/
noncomputable def Particles.level {N : ℕ} (S : Particles N) (k : ℕ) : ℝ :=
  sInf {E | ∃ ψ : Fin (k + 1) → (Fin N → Space) → ℝ, ∀ c : Fin (k + 1) → ℝ, ∑ a, c a ^ 2 = 1 →
    S.IsState (∑ a, c a • ψ a) ∧ S.energy (∑ a, c a • ψ a) ≤ E}

noncomputable def mean {N : ℕ} (f ψ : (Fin N → Space) → ℝ) : ℝ :=
  ∫ x, f x * ψ x ^ 2

/-- The value of `A` in the ground state, or its least value if there are several: the lower limit of
`A ψ` as the energy of `ψ` tends to the lowest. -/
noncomputable def Particles.groundValue {N : ℕ} (S : Particles N) (A : ((Fin N → Space) → ℝ) → ℝ) : ℝ :=
  sSup {a | ∃ ε > 0, ∀ ψ, S.IsState ψ → S.energy ψ ≤ S.groundEnergy + ε → a ≤ A ψ}

noncomputable def gradientEnergy (φ : Space → ℝ) : ℝ :=
  ∫ r, ∑ k, fderiv ℝ φ r (EuclideanSpace.single k 1) ^ 2 / 2

noncomputable def selfRepulsion (ρ : Space → ℝ) : ℝ :=
  (∫ r, ∫ r', ρ r * ρ r' / ‖r - r'‖) / 2

/-- The classical Coulomb energy of the nuclei and of electrons with the density `ρ`. -/
noncomputable def electrostatic (nuclei : List (ℝ × Space)) (ρ : Space → ℝ) : ℝ :=
  nuclearRepulsion nuclei + selfRepulsion ρ - ∫ r, (nuclei.map fun n => n.1 / ‖r - n.2‖).sum * ρ r

def AreOrbitals {n : ℕ} (φ : Fin n → Space → ℝ) : Prop :=
  (∀ i, ContDiff ℝ (⊤ : ℕ∞) (φ i) ∧ HasCompactSupport (φ i)) ∧
    ∀ i j, ∫ r, φ i r * φ j r = if i = j then 1 else 0

/-- The kinetic and exchange energy of the electrons of one spin. -/
noncomputable def oneSpin {n : ℕ} (φ : Fin n → Space → ℝ) : ℝ :=
  (∑ i, gradientEnergy (φ i)) - ∑ i, ∑ j, selfRepulsion (φ i * φ j)

/-- The energy of the Slater determinant with the spin-up orbitals `α` and the spin-down orbitals `β`. -/
noncomputable def hartreeFock {n m : ℕ} (nuclei : List (ℝ × Space)) (α : Fin n → Space → ℝ)
    (β : Fin m → Space → ℝ) : ℝ :=
  oneSpin α + oneSpin β + electrostatic nuclei fun r => (∑ i, α i r ^ 2) + ∑ i, β i r ^ 2

noncomputable def nuclei : List (ℝ × Space) :=
  [(6, !₂[0.002, 1.721, 3.526]), (6, !₂[-0.004, -0.723, 2.929]), (6, !₂[0.004, -1.727, 0.378]),
   (5, !₂[0.009, -0.497, -1.957]), (6, !₂[-0.001, 0.712, -4.6]), (1, !₂[0.016, 3.165, 2.091]),
   (1, !₂[-0.007, 2.348, 5.46]), (1, !₂[-0.018, -2.108, 4.436]), (1, !₂[0.006, -3.782, 0.325]),
   (1, !₂[-0.166, -0.773, -6.019]), (1, !₂[-1.597, 1.982, -4.885]), (1, !₂[1.721, 1.758, -5.023])]

noncomputable def quantity : ℝ :=
  sInf {E | ∃ φ : Fin 18 → Space → ℝ, AreOrbitals φ ∧ E = hartreeFock nuclei φ φ}

def Claim (bound : ℝ) : Prop :=
  bound ≤ quantity
```

## Numerical facts

These assertions were checked in ball arithmetic. The proof assumes them, as the proposition `Facts` about exact real numbers, with their definitions in the namespace `Numerics`. A body of `...` stands for an array in the certificate.

```python
# Left out here: 68 repetitive lines, which define qm_gauss_derivative, qm_gauss_coefficient, qm_boys_down, qm_hermite_coulomb, qm_expansion, qm_product, qm_overlap, qm_slopes, qm_triple, qm_oscillator.

def ty(c:Nat)->Nat:
    return 1 if c==3 else 0 if c<5 else 2
def Zt(t:Nat)->Real:
    return 6 if t==0 else 5 if t==1 else 1
def sof(m:Real,d:Real)->Real:
    return 2*m/sqrt(pi)*boys(0,m**2*d) if d<0.0000000001 else erf(m*sqrt(d))/sqrt(d)
def cou(a:Real,b:Real,d:Real)->Real:
    return pi**2*sqrt(pi/(a+b))/(a*b)*sqrt(pi)/sqrt(a*b/(a+b))*sof(sqrt(a*b/(a+b)),d)
def ovl(a:Real,b:Real,d:Real)->Real:
    return sqrt(pi/(a+b))**3*exp(-(a*b/(a+b))*d)
@table(12,3)
def RR(c:Nat,k:Nat)->Real:
    return (0.002 if k==0 else 1.721 if k==1 else 3.526) if c==0 else (-0.004 if k==0 else -0.723 if k==1 else 2.929) if c==1 else (0.004 if k==0 else -1.727 if k==1 else 0.378) if c==2 else (0.009 if k==0 else -0.497 if k==1 else -1.957) if c==3 else (-0.001 if k==0 else 0.712 if k==1 else -4.6) if c==4 else (0.016 if k==0 else 3.165 if k==1 else 2.091) if c==5 else (-0.007 if k==0 else 2.348 if k==1 else 5.46) if c==6 else (-0.018 if k==0 else -2.108 if k==1 else 4.436) if c==7 else (0.006 if k==0 else -3.782 if k==1 else 0.325) if c==8 else (-0.166 if k==0 else -0.773 if k==1 else -6.019) if c==9 else (-1.597 if k==0 else 1.982 if k==1 else -4.885) if c==10 else (1.721 if k==0 else 1.758 if k==1 else -5.023) if c==11 else 0
enuc=sum(Zt(ty(a))*Zt(ty(b))/sqrt(sum((RR(a,k)-RR(b,k))**2 for k in range(3))) for a in range(12) for b in range(a))

def ba(i:Nat)->Real: ...
def bp(i:Nat,k:Nat)->Real: ...
def bc(k:Nat,i:Nat)->Real: ...
def nB()->Nat: ...
@table(nB())
def be(i:Nat)->Real:
    return max(ba(i),0.001)
@table(nB(),nB(),3)
def bP(i:Nat,j:Nat,k:Nat)->Real:
    return (be(i)*bp(i,k)+be(j)*bp(j,k))/(be(i)+be(j))
@table(nB(),nB())
def bK(i:Nat,j:Nat)->Real:
    return exp(-(be(i)*be(j)/(be(i)+be(j)))*sum((bp(i,k)-bp(j,k))**2 for k in range(3)))
@table(nB(),nB())
def bS(i:Nat,j:Nat)->Real:
    return ovl(be(i),be(j),sum((bp(i,k)-bp(j,k))**2 for k in range(3)))
def bH(i:Nat,j:Nat)->Real:
    return sum(prod(qm_slopes(be(i),bp(i,l),0,be(j),bp(j,l),0) if l==k else qm_overlap(be(i),bp(i,l),0,be(j),bp(j,l),0) for l in range(3))/2 for k in range(3))-sum(Zt(ty(c))*bK(i,j)*(2*pi/(be(i)+be(j))*boys(0,(be(i)+be(j))*sum((bP(i,j,k)-RR(c,k))**2 for k in range(3)))) for c in range(12))
@table(18,nB())
def bv(k:Nat,i:Nat)->Real:
    return bc(k,i)-sum(sum(bv(j,a)*sum(bS(a,b)*bc(k,b) for b in range(nB())) for a in range(nB()))/sum(bv(j,a)*sum(bS(a,b)*bv(j,b) for b in range(nB())) for a in range(nB()))*bv(j,i) for j in range(k))
@table(18)
def bn(j:Nat)->Real:
    return sum(bv(j,a)*sum(bS(a,b)*bv(j,b) for b in range(nB())) for a in range(nB()))
@table(nB(),nB())
def bD(a:Nat,b:Nat)->Real:
    return sum(bv(k,a)/sqrt(bn(k))*(bv(k,b)/sqrt(bn(k))) for k in range(18))
def bG(a:Nat,b:Nat,c:Nat,d:Nat)->Real:
    return bK(a,b)*bK(c,d)*cou(be(a)+be(b),be(c)+be(d),sum((bP(a,b,k)-bP(c,d,k))**2 for k in range(3)))
def bE(a:Nat,b:Nat)->Real:
    return sum((0.5 if c==d else 1)*((2*bD(a,b)*bD(c,d)-bD(a,c)*bD(b,d))+(2*bD(a,b)*bD(d,c)-bD(a,d)*bD(b,c)))*bG(a,b,c,d) for c in range(nB()) for d in range(c+1))
assert all(0<bn(k) for k in range(18))
upB=enuc+2*sum(bD(a,b)*bH(a,b) for a in range(nB()) for b in range(nB()))+sum((0.5 if a==b else 1)*2*bE(a,b) for a in range(nB()) for b in range(a+1))

def nG()->Nat: ...
def nX()->Nat: ...
def ga0(i:Nat)->Real: ...
def gc(i:Nat)->Real: ...
def gp(i:Nat,k:Nat)->Real: ...
def ua(i:Nat)->Real: ...
def uc(t:Nat,i:Nat)->Real: ...
def cap(q:Nat)->Real: ...
def xm(b:Nat,k:Nat)->Real: ...
def xh(b:Nat,k:Nat)->Real: ...
def xq(b:Nat)->Nat: ...
def xc(b:Nat)->Nat: ...
def xk(b:Nat)->Nat: ...
def xn(b:Nat)->Nat: ...
def xi(b:Nat,k:Nat)->Nat: ...
def ti(i:Nat,k:Nat)->Nat: ...
nT=nG()+12*48
@table(nG())
def ga(i:Nat)->Real:
    return max(ga0(i),0.001)
@table(nT)
def ta(i:Nat)->Real:
    return ga(i) if i<nG() else ua((i-nG())%48)
@table(nT,3)
def tp(i:Nat,k:Nat)->Real:
    return gp(i,k) if i<nG() else RR((i-nG())//48,k)
@table(2,nT)
def tc(q:Nat,i:Nat)->Real:
    return (gc(i)/ga(i) if q==0 else -gc(i)) if i<nG() else (0 if q==0 else uc(ty((i-nG())//48),(i-nG())%48))
def gapN(b:Nat,i:Nat,k:Nat)->Nat:
    d=(xi(b,k)-ti(i,k))+(ti(i,k)-xi(b,k))
    return d*d
def near(b:Nat,i:Nat)->Nat:
    r=ti(i,3)+xi(b,3)
    return 1 if gapN(b,i,0)+gapN(b,i,1)+gapN(b,i,2)<=r*r and xi(b,4)>=ti(i,4) and (xq(b)==1 or i<nG()) else 0
@table(17)
def tw(k:Nat)->Nat:
    return 2**k
@table(65536)
def hb(m:Nat)->Nat:
    return sum(1 if tw(k+1)<=m else 0 for k in range(16))
@table(nX(),nT//16+1)
def msk(b:Nat,l:Nat)->Nat:
    return 0 if xn(b)==0 else sum(tw(k)*near(b,16*l+k) for k in range(min(16,nT-16*l)))
def scan(b:Nat,i:Nat)->Nat:
    m=msk(b,(i-1)//16)%tw((i-1)%16+1)
    return 0 if i==0 else (i-1)//16*16+hb(m) if 0<m else scan(b,i-1-(i-1)%16)
@table(nX(),452)
def idx(b:Nat,j:Nat)->Nat:
    return 0 if xn(b)<=j else scan(b,nT) if j==0 else scan(b,idx(b,j-1))
zer=real(0)
def far(b:Nat,i:Nat)->Real:
    return zer if tc(xq(b),i)<=zer else tc(xq(b),i)*exp(-ta(i)*sum(max(abs(xm(b,k)-tp(i,k))-xh(b,k),zer)**2 for k in range(3)))
def pc(u:Real,v:Real,n:Nat)->Real:
    return 1 if n==0 else u if n==1 else (u**2 + 2*v)/2 if n==2 else u*(u**2 + 6*v)/6 if n==3 else (u**4 + 12*u**2*v + 12*v**2)/24 if n==4 else u*(u**4 + 20*u**2*v + 60*v**2)/120 if n==5 else (u**6 + 30*u**4*v + 180*u**2*v**2 + 120*v**3)/720 if n==6 else u*(u**6 + 42*u**4*v + 420*u**2*v**2 + 840*v**3)/5040 if n==7 else 0
def Bz(n:Nat,z:Real)->Real:
    return 1 if n==0 else (2*z - 7)/7 if n==1 else (2*z**2 - 14*z + 21)/21 if n==2 else (2*z - 7)*(2*z**2 - 14*z + 15)/105 if n==3 else (2*z**4 - 28*z**3 + 130*z**2 - 224*z + 105)/105 if n==4 else (2*z - 7)*(2*z**4 - 28*z**3 + 122*z**2 - 168*z + 45)/315 if n==5 else (4*z**6 - 84*z**5 + 670*z**4 - 2520*z**3 + 4456*z**2 - 3066*z + 315)/315 if n==6 else (2*z - 7)*(4*z**6 - 84*z**5 + 658*z**4 - 2352*z**3 + 3724*z**2 - 2058*z + 45)/315 if n==7 else 0
@table(8,8)
def Bm(n:Nat,l:Nat)->Real:
    return Bz(n,real(l))
def xb(b:Nat)->Real: ...
def pe(u:Real,v:Real)->Real:
    return exp(abs(u))*(abs(u*pc(u,v,7)+2*v*pc(u,v,6))+abs(2*v*pc(u,v,7)))
def leaf(b:Nat)->Real:
    @table(xn(b),3)
    def u(j:Nat,k:Nat)->Real:
        return -2*ta(idx(b,j))*(xm(b,k)-tp(idx(b,j),k))*xh(b,k)
    @table(xn(b),3)
    def v(j:Nat,k:Nat)->Real:
        return -ta(idx(b,j))*xh(b,k)**2
    @table(xn(b),3)
    def w(j:Nat,k:Nat)->Real:
        return exp(-ta(idx(b,j))*(xm(b,k)-tp(idx(b,j),k))**2)
    @table(xn(b),3,8)
    def p(j:Nat,k:Nat,n:Nat)->Real:
        return w(j,k)*pc(u(j,k),v(j,k),n)
    @table(xn(b),3)
    def M(j:Nat,k:Nat)->Real:
        return sum(abs(p(j,k,n)) for n in range(8))
    @table(xn(b),3,8)
    def pb(j:Nat,k:Nat,l:Nat)->Real:
        return sum(p(j,k,n)*Bm(n,l) for n in range(8))
    @table(8,8,xn(b))
    def pp(l:Nat,m:Nat,j:Nat)->Real:
        return tc(xq(b),idx(b,j))*pb(j,0,l)*pb(j,1,m)
    def co(l:Nat,m:Nat,n:Nat)->Real:
        return sum(pp(l,m,j)*pb(j,2,n) for j in range(xn(b)))
    return xb(b)+sum(max(co(l,m,n)-xb(b),0) for l in range(8) for m in range(8) for n in range(8))+sum(abs(tc(xq(b),idx(b,j)))*(prod(M(j,k)+w(j,k)*pe(u(j,k),v(j,k)) for k in range(3))-prod(M(j,k) for k in range(3))) for j in range(xn(b)))
assert all(0<=ta(i) and all(abs(tp(i,k))<=32 for k in range(3)) for i in range(nT))
assert all((xq(q)==q and q<nX()) and all(xm(q,k)==0 and xh(q,k)==65536 for k in range(3)) and sum(abs(tc(q,i))*exp(-ta(i)*4000000000) for i in range(nT))<=cap(q) for q in range(2))
assert all(xc(b)==0 or (b<xc(b) and xc(b)+1<nX() and xk(b)<3 and all(xq(xc(b)+s)==xq(b) and all(xh(xc(b)+s,k)==(xh(b,k)/2 if k==xk(b) else xh(b,k)) and xm(xc(b)+s,k)==(xm(b,k)+(real(s)-1/2)*xh(b,k) if k==xk(b) else xm(b,k)) for k in range(3)) for s in range(2))) for b in range(nX()))
assert all(0<xc(b) or (all(idx(b,j)<nT and all(idx(b,j)<idx(b,l) for l in range(j)) for j in range(xn(b))) and leaf(b)+sum(far(b,i) for i in range(nT))-sum(far(b,idx(b,j)) for j in range(xn(b)))<=cap(xq(b))) for b in range(nX()))

def ks0(i:Nat)->Real: ...
def kA(i:Nat,j:Nat)->Real: ...
def kd(i:Nat)->Real: ...
def sv0(t:Nat,i:Nat)->Real: ...
def sQ(t:Nat,i:Nat)->Real: ...
def ks(i:Nat)->Real:
    return max(ks0(i),0.000001)
def se(t:Nat,i:Nat)->Real:
    return max(sv0(t,i),0.000001)
@table(126)
def kv(i:Nat)->Real:
    return ks(i//10)+ks(i%10) if i<100 else ks(i)+ks(i)
@table(126)
def kb(i:Nat)->Real:
    return (kA(i//10,i%10) if i<100 else abs(kd(i)))/sqrt(kv(i))**3
def rn(t:Nat)->Nat:
    return 126 if t==3 else 48+9*126
@table(4,1182)
def ra(t:Nat,i:Nat)->Real:
    return (1/kv(i) if i<126 else 0) if t==3 else ua(i) if i<48 else se(t,(i-48)//126)*(1/kv((i-48)%126))/(se(t,(i-48)//126)+1/kv((i-48)%126))
@table(4,1182)
def rc(t:Nat,i:Nat)->Real:
    return (-kb(i) if i<126 else 0) if t==3 else uc(t,i) if i<48 else sQ(t,(i-48)//126)*kb((i-48)%126)*sqrt(pi/(se(t,(i-48)//126)+1/kv((i-48)%126)))**3
def nR()->Nat: ...
def rg(j:Nat)->Real: ...
def rl(t:Nat,z:Real,h:Real)->Real:
    @table(rn(t))
    def e(i:Nat)->Real:
        return rc(t,i)*exp(-ra(t,i)*z)
    return sum(e(i)+min(e(i),0)*(ra(t,i)*h)**2 for i in range(rn(t)))-max(0,h*sum(e(i)*ra(t,i) for i in range(rn(t))))
@table(nR(),4)
def rL(j:Nat,t:Nat)->Real:
    return rl(t,rg(j)**2,rg(j+1)**2-rg(j)**2)
assert all(0<=ra(t,i) for t in range(4) for i in range(rn(t)))
assert rg(0)==0 and rg(nR())==1000000
assert all(0<=rg(j) and 0<rg(j+1) and -rL(j,3)<=min(2/rg(j+1),1/rg(j+1)+0.85) and all(0<=rL(j,t)+0.00092 and Zt(t)<=rg(j)*(rL(j,t)+0.00092)+0.0000041/rg(j+1) for t in range(3)) for j in range(nR()))
assert all(sum(abs(rc(t,i))/ra(t,i) for i in range(rn(t)))<=(1000000 if t==3 else 100000000) and all(0<ra(t,i) for i in range(rn(t))) for t in range(4))
assert psd(10,lambda i,j:kA(i,j))
assert all(kA(i,j)==kA(j,i) for i in range(10) for j in range(10))

def mY(i:Nat,k:Nat)->Real: ...
def mW(i:Nat,k:Nat)->Real: ...
def mZ(i:Nat,k:Nat)->Real: ...
def nK()->Nat: ...
@table(nG())
def mD(i:Nat)->Real:
    return gc(i)*sqrt(ga(i)/pi)**3
kap=(1-cap(0))/2-48*0.0000041
assert 0<kap and all(0<=gc(i) for i in range(nG()))
def mC0(i:Nat,j:Nat)->Real:
    return cou(ga(i),ga(j),sum((gp(i,k)-gp(j,k))**2 for k in range(3)))/(4*pi*kap)
@table(nG(),nG())
def mC1(i:Nat,j:Nat)->Real:
    return mC0(i,j) if j<=i else 0
def mC(i:Nat,j:Nat)->Real:
    return mC1(i,j) if j<=i else mC1(j,i)
@table(nG(),nK())
def mCW(i:Nat,k:Nat)->Real:
    return sum(mC(i,j)*mW(j,k) for j in range(nG()))
@table(nK(),nK())
def mG(l:Nat,k:Nat)->Real:
    return sum(mW(i,l)*mCW(i,k) for i in range(nG()))
@table(nG(),nK())
def mR(i:Nat,k:Nat)->Real:
    return 2*mW(i,k)-2*mD(i)*mCW(i,k)-sum(mY(i,l)*mG(l,k) for l in range(nK()))
def mRow(i:Nat)->Real:
    @table(nG())
    def s(j:Nat)->Real:
        return ovl(ga(i),ga(j),sum((gp(i,k)-gp(j,k))**2 for k in range(3)))
    return sum(mZ(i,k)*sum(s(j)*mZ(j,k) for j in range(nG())) for k in range(nK()))
sself=sum(rc(ty(c),48+i)*sQ(ty(d),j)*ovl(ra(ty(c),48+i),se(ty(d),j),sum((RR(c,k)-RR(d,k))**2 for k in range(3))) for c in range(12) for i in range(9*126) for d in range(12) for j in range(9))
loB=enuc-sself-0.85*18-36*(cap(1)+12*0.00092)-2*sum(mRow(i) for i in range(nG()))
assert psd(nG(),lambda i,j:(mD(i) if i==j else 0)-mD(i)*mC(i,j)*mD(j)+sum(mR(i,k)*mY(j,k)+mZ(i,k)*mZ(j,k) for k in range(nK())))

assert show(upB)< -180.05
assert -213.783<=show(loB)
```

The certificate's arrays, by value or by size: ba: 149; bp: 149 × 3; bc: 18 × 149; nB = 149; nG = 2693; nX = 275836; ga0: 2693; gc: 2693; gp: 2693 × 3; ua: 48; uc: 3 × 48; cap = [0.1964664724474283, 0.0295]; xb: 275836; xm: 275836 × 3; xh: 275836 × 3; xq: 275836; xc: 275836; xk: 275836; xn: 275836; xi: 275836 × 5; ti: 3269 × 5; ks0: 126; kA: 10 × 10; kd: 126; sv0: 3 × 9; sQ: 3 × 9; nR = 115778; rg: 115779; mY: 2693 × 22; mW: 2693 × 22; mZ: 2693 × 22; nK = 22.

The calls to `show` printed:

```text
[-180.1534454013981998571348 +/- 9.08e-3]
[-213.7806503360481669290261 +/- 5.72e-14]
```

## Proof

Comments that start with `-->` or `/->` are Lean's own output: what is new in the first goal and its hypotheses before the next tactic, apart from very long entries. In them, … is a subterm that hasn't changed since that goal or hypothesis was last shown.

```lean
-- Left out here: 967 repetitive declarations (Config, unit, unitOf, …, gaussian_poincare).
section
open MeasureTheory Finset Real QM Numerics Filter Topology
noncomputable section
def pt (p:ℕ→ℝ):Space := .toLp 2 fun k=>p k
def gs (a:ℝ)(p:ℕ→ℝ)(x:Space):ℝ := exp (-a*‖x-pt p‖^2)
lemma ptd (p q:ℕ→ℝ): ‖pt p-pt q‖^2=∑ k∈range 3,(p k-q k)^2 := by
  simp [EuclideanSpace.norm_sq_eq,pt,sum_range]
lemma gsT {a:ℝ}(h:0<a)(p):Trial (gs a p) := by unfold gs; fun_prop (disch:=positivity)
lemma gsH (a p x):gs a p x=hermiteGauss a 0 (pt p-x) := by rw [hermiteGauss_zero,norm_sub_rev,gs]
def DD (f g:Space→ℝ):ℝ := ∫ x,∫ y,f x*g y/‖x-y‖
lemma sofe (m d:ℝ):sof m d=2*m/√π*boys 0 (m^2*d) := by
  unfold sof; split_ifs with h
  --> h : d < 1e-10  ⊢ 2 * m / √π * boys 0 (m ^ 2 * d) = 2 * m / √π * boys 0 (m ^ 2 * d)
  · rfl
  --> h : ¬d < 1e-10  ⊢ erf (m * √d) / √d = 2 * m / √π * boys 0 (m ^ 2 * d)
  have:0<d := by linarith
  rw [←softCoulomb_eq_erf _ (by positivity),softCoulomb_eq_boys,sq_sqrt this.le]
lemma hc0 (a X):hermiteCoulomb 0 a 0 X=boys 0 (a*‖X‖^2) := by
  simp only [hermiteCoulomb,boys,hermiteGauss_zero];congr 1;ext w;ring_nf
lemma gsD {a b:ℝ}(ha:0<a)(hb:0<b)(p q):DD (gs a p) (gs b q)=cou a b (∑ k∈range 3,(p k-q k)^2) := by
  simp only [DD,gsH]
  --> ⊢ ∫ (x : Space) (y : Space), hermiteGauss a 0 (pt p - x) * hermiteGauss b 0 (pt q - y) / ‖x - y‖ = …
  rw [hermiteGauss_repulsion ha hb,add_zero,hc0,ptd,cou,sofe,sq_sqrt (by positivity)]
  --> ⊢ 2 * π ^ 2 * √(π / (a + b)) / (a * b) * ((-1) ^ (0 0 + 0 1 + 0 2) * boys 0 (a * b / (a + b) * ∑ k ∈ range 3, (p k - q k) ^ 2)) = π ^ 2 * √(π / (a + b)) / (a * b) * √π / √(a * b / (a + b)) * (2 * √(a * b / (a + b)) / √π * boys 0 (a * b / (a + b) * ∑ k ∈ range 3, (p k - q k) ^ 2))
  simp only [Pi.zero_apply,add_zero,pow_zero];/-> ⊢ 2 * π ^ 2 * √(π / (a + b)) / (a * b) * (1 * boys 0 (a * b / (a + b) * ∑ k ∈ range 3, (p k - q k) ^ 2)) = π ^ 2 * √(π / (a + b)) / (a * b) * √π / √(a * b / (a + b)) * (2 * √(a * b / (a + b)) / √π * boys 0 (a * b / (a + b) * ∑ k ∈ range 3, (p k - q k) ^ 2)) -/ field_simp
lemma gsO {a b:ℝ}(ha:0<a)(hb:0<b)(p q):∫ x,gs a p x*gs b q x=ovl a b (∑ k∈range 3,(p k-q k)^2) := by
  simp only [gsH]
  --> ⊢ ∫ (x : Space), hermiteGauss a 0 (pt p - x) * hermiteGauss b 0 (pt q - x) = …
  rw [hermiteGauss_overlap ha hb.le];/-> ⊢ (-1) ^ (0 0 + 0 1 + 0 2) * √(π / (a + b)) ^ 3 * hermiteGauss (a * b / (a + b)) (0 + 0) (pt p - pt q) = … -/ simp [hermiteGauss_zero,ptd,ovl]
def VN (x:Space):ℝ := ∑ c∈range 12,Zt (ty c)*(1/‖x-pt (RR c)‖)
@[fun_prop] lemma VNw:Weight VN := by unfold VN;/-> ⊢ Weight fun x => ∑ c ∈ range 12, Zt (ty c) * (1 / ‖x - pt (RR c)‖) -/ fun_prop
lemma nuce:nuclei=nucleiOf 12 (fun c=>Zt (ty c)) RR := by
  simp [nuclei,nucleiOf,List.range_succ,Zt,ty,RR,funext_iff,Fin.forall_fin_succ]
lemma VNe (x:Space):(nuclei.map fun n=>n.1/‖x-n.2‖).sum=VN x := by
  have e (p):pt p=!₂[p 0,p 1,p 2] := by ext k;/-> k : Fin 3  ⊢ (pt p).ofLp k = !₂[p 0, p 1, p 2].ofLp k -/ fin_cases k <;> rfl
  simp [nuclei,VN,sum_range_succ,e,Zt,ty,RR,div_eq_mul_inv,add_assoc]
def HH (f g:Space→ℝ):ℝ := form₁ (fun x=> -VN x) f g
def EE (φ:Fin 18→Space→ℝ):ℝ := 2*DD (fun x=>∑ i,φ i x^2) (fun x=>∑ i,φ i x^2)-∑ i,∑ j,DD (fun x=>φ i x*φ j x) (fun x=>φ i x*φ j x)
lemma hfe (φ:Fin 18→Space→ℝ)(h:∀i,Trial (φ i)):hartreeFock nuclei φ φ=nuclearRepulsion nuclei+2*∑ i,HH (φ i) (φ i)+EE φ := by
  have a (i):HH (φ i) (φ i)=gradientEnergy (φ i)-∫ x,VN x*φ i x^2 := by
    rw [HH,form₁_self (by fun_prop) (h i)]
    --> ⊢ (∫ (x : Space), gradSq (φ i) x) / 2 + ∫ (x : Space), -VN x * φ i x ^ 2 = …
    simp [gradientEnergy,←sum_div,integral_div,gradSq,pd,QM.unit,integral_neg,sub_eq_add_neg]
  have b (f:Space→ℝ):selfRepulsion (fun x=>f x+f x)=2*DD f f := by
    have this (x y):(f x+f x)*(f y+f y)/‖x-y‖=4*(f x*f y/‖x-y‖) := by ring
    simp only [selfRepulsion,this,integral_const_mul,DD];/-> ⊢ (4 * ∫ (a : Space) (a_1 : Space), f a * f a_1 / ‖a - a_1‖) / 2 = 2 * ∫ (x : Space) (y : Space), f x * f y / ‖x - y‖ -/ ring
  simp only [hartreeFock,electrostatic,b,VNe,a,EE,oneSpin,sum_sub_distrib]
  have c:∫ x,VN x*(∑ i,φ i x^2+∑ i,φ i x^2)=(∑ i,∫ x,VN x*φ i x^2)+∑ i,∫ x,VN x*φ i x^2 := by
    simp (disch:=intros;fun_prop) only [mul_add,mul_sum,integral_add,integral_finsetSum]
  rw [c];simp only [selfRepulsion,DD,Pi.mul_apply,←sum_div];ring
lemma tri (n:ℕ)(w G:ℕ→ℕ→ℝ)(h:∀a b,G a b=G b a):∑ a∈range n,∑ b∈range n,w a b*G a b=∑ a∈range n,∑ b∈range (a+1),(if a=b then 0.5 else 1)*(w a b+w b a)*G a b := by
  induction n with
  --> ⊢ ∑ a ∈ range 0, ∑ b ∈ range 0, w a b * G a b = ∑ a ∈ range 0, …
  | zero=>simp
  | succ n ih=>
    --> ih : ∑ a ∈ range n, ∑ b ∈ range n, w a b * G a b = ∑ a ∈ range n, ∑ b ∈ range (a + 1), (if a = b then 0.5 else 1) * (w a b + w b a) * G a b
    --> ⊢ ∑ a ∈ range (n + 1), ∑ b ∈ range (n + 1), w a b * G a b = ∑ a ∈ range (n + 1), …
    conv_rhs=>rw [sum_range_succ,←ih,sum_range_succ]
    --> ⊢ … = ∑ a ∈ range n, ∑ b ∈ range n, w a b * G a b + (∑ x ∈ range n, (if n = x then 0.5 else 1) * (w n x + w x n) * G n x + (if n = n then 0.5 else 1) * (w n n + w n n) * G n n)
    have:∑ b∈range n,(if n=b then 0.5 else 1)*(w n b+w b n)*G n b=∑ b∈range n,(w n b*G n b+w b n*G b n) := sum_congr rfl fun b hb=>by rw [if_neg (mem_range.1 hb).ne',h b n];/-> b : ℕ;  hb : b ∈ range n  ⊢ 1 * (w n b + w b n) * G n b = w n b * G n b + w b n * G n b -/ ring
    rw [this];simp only [sum_range_succ,sum_add_distrib,if_true];/-> ⊢ ∑ x ∈ range n, ∑ b ∈ range n, w x b * G x b + ∑ b ∈ range n, w n b * G n b + (∑ x ∈ range n, w x n * G x n + w n n * G n n) = ∑ x ∈ range n, ∑ b ∈ range n, w x b * G x b + (∑ b ∈ range n, w n b * G n b + ∑ x ∈ range n, w x n * G x n + 0.5 * (w n n + w n n) * G n n) -/ ring
end
end

-- Module Up
def Up.Facts : Prop :=
  (∀ «k» : ℕ, «k» < (18 : ℕ) → ((0 : ℝ) < (Numerics.«bn» «k»))) ∧
  True
section
open MeasureTheory Finset Real QM Numerics Filter Topology
noncomputable section
def ip (S:ℕ→ℕ→ℝ)(u v:ℕ→ℝ):ℝ := ∑ a∈range nB,u a*∑ b∈range nB,S a b*v b
def gv (S:ℕ→ℕ→ℝ)(k:ℕ):ℕ→ℝ := fun i=>bc k i-∑ j:Fin k,ip S (gv S j) (bc k)/ip S (gv S j) (gv S j)*gv S j i
def gn (S:ℕ→ℕ→ℝ)(k:ℕ):ℝ := ip S (gv S k) (gv S k)
lemma gvb (k):gv bS k=bv k := by
  induction k using Nat.strong_induction_on with | _ k ih=>
  --> ih : ∀ m < k, gv bS m = bv m
  ext i;rw [gv,bv,sum_range];/-> i : ℕ  ⊢ bc k i - ∑ j, ip bS (gv bS ↑j) (bc k) / ip bS (gv bS ↑j) (gv bS ↑j) * gv bS (↑j) i = bc k i - ∑ i_1, ((∑ a ∈ range nB, bv (↑i_1) a * ∑ b ∈ range nB, bS a b * bc k b) / ∑ a ∈ range nB, bv (↑i_1) a * ∑ b ∈ range nB, bS a b * bv (↑i_1) b) * bv (↑i_1) i -/ simp only [fun j:Fin k=>ih j j.2,ip]
lemma gvo (S:ℕ→ℕ→ℝ)(h:∀a b,S a b=S b a)(p:∀k<18,0<gn S k):∀k<18,∀j<18,k≠j→ip S (gv S k) (gv S j)=0 := by
  have sy (u v):ip S u v=ip S v u := by
    simp only [ip,mul_sum];rw [sum_comm];congr! 2 with a _ b _;rw [h];/-> a : ℕ;  a✝¹ : a ∈ range nB;  b : ℕ;  a✝ : b ∈ range nB  ⊢ u b * (S a b * v a) = v a * (S a b * u b) -/ ring
  have L (k w):ip S (gv S k) w=ip S (bc k) w-∑ j:Fin k,ip S (gv S j) (bc k)/gn S j*ip S (gv S j) w := by
    rw [ip];simp only [gv.eq_1 S k];simp only [sub_mul,sum_sub_distrib,sum_mul];rw [sum_comm];simp only [mul_assoc,←mul_sum];/-> ⊢ ∑ x ∈ range nB, bc k x * ∑ b ∈ range nB, S x b * w b - ∑ x, ip S (gv S ↑x) (bc k) / ip S (gv S ↑x) (gv S ↑x) * ∑ i ∈ range nB, gv S (↑x) i * ∑ b ∈ range nB, S i b * w b = … -/ rfl
  have A (k):k<18→∀j<k,ip S (gv S k) (gv S j)=0 := by
    induction k using Nat.strong_induction_on with | _ k ih=>
    --> ih : ∀ m < k, m < 18 → ∀ j < m, ip S (gv S m) (gv S j) = 0
    intro hk j hj
    --> hk : k < 18;  j : ℕ;  hj : j < k
    rw [L,sum_eq_single (⟨j,hj⟩:Fin k)]
    --> ⊢ ip S (bc k) (gv S j) - ip S (gv S ↑⟨j, hj⟩) (bc k) / gn S ↑⟨j, hj⟩ * ip S (gv S ↑⟨j, hj⟩) (gv S j) = 0
    · rw [sy (bc k)];/-> ⊢ ip S (gv S j) (bc k) - ip S (gv S ↑⟨j, hj⟩) (bc k) / gn S ↑⟨j, hj⟩ * ip S (gv S ↑⟨j, hj⟩) (gv S j) = 0 -/ exact sub_eq_zero.2 (div_mul_cancel₀ _ (p j (by omega)).ne').symm
    --> ⊢ ∀ b ∈ univ, b ≠ ⟨j, hj⟩ → ip S (gv S ↑b) (bc k) / gn S ↑b * ip S (gv S ↑b) (gv S j) = 0
    · intro l _ hl
      --> l : Fin k;  a✝ : l ∈ univ;  hl : l ≠ ⟨j, hj⟩
      --> ⊢ ip S (gv S ↑l) (bc k) / gn S ↑l * ip S (gv S ↑l) (gv S j) = 0
      rcases lt_or_gt_of_ne (Fin.val_ne_of_ne hl) with t|t
      --> t : ↑l < ↑⟨j, hj⟩
      · rw [sy (gv S l) (gv S j),ih j hj (by omega) l t,mul_zero]
      --> t : ↑⟨j, hj⟩ < ↑l
      · rw [ih l l.2 (by omega) j t,mul_zero]
    --> ⊢ ⟨j, hj⟩ ∉ univ → ip S (gv S ↑⟨j, hj⟩) (bc k) / gn S ↑⟨j, hj⟩ * ip S (gv S ↑⟨j, hj⟩) (gv S j) = 0
    · simp
  intro k hk j hj n
  --> k : ℕ;  hk : k < 18;  j : ℕ;  hj : j < 18;  n : k ≠ j
  rcases lt_or_gt_of_ne n with t|t
  --> t : k < j
  · rw [sy,A j hj k t]
  --> t : j < k
  · exact A k hk j t
abbrev To (f:ℕ→ℝ)(a:ℝ) := Tendsto f atTop (𝓝 a)
lemma ipt {S:ℕ→ℕ→ℕ→ℝ}{u v:ℕ→ℕ→ℝ}{U V:ℕ→ℝ}(h:∀a b,To (S · a b) (bS a b))(hu:∀a,To (u · a) (U a))(hv:∀a,To (v · a) (V a)):To (fun n=>ip (S n) (u n) (v n)) (ip bS U V) :=
  tendsto_finset_sum _ fun a _=>(hu a).mul (tendsto_finset_sum _ fun b _=>(h a b).mul (hv b))
lemma DDt {F G:ℕ→Space→ℝ}{f g}(a:Converges F f)(b:Converges G g)(hF:∀n,Rapid (F n))(hG:∀n,Rapid (G n))(hf:Rapid f)(hg:Rapid g):To (fun n=>DD (F n) (G n)) (DD f g) := by
  have e {f g:Space→ℝ}(hf:Rapid f)(hg:Rapid g):DD f g=∫ p:Space×Space,‖p.1-p.2‖⁻¹*(f p.1*g p.2) := by
    simp only [inv_mul_eq_div];/-> ⊢ DD f g = ∫ (p : Space × Space), f p.1 * g p.2 / ‖p.1 - p.2‖ -/ exact (integral_prod _ (Electrostatics.integrable hf hg)).symm
  simp only [e hf hg,fun n=>e (hF n) (hG n)]
  --> ⊢ To (fun n => ∫ (p : Space × Space), ‖p.1 - p.2‖⁻¹ * (F n p.1 * G n p.2)) (∫ (p : Space × Space), ‖p.1 - p.2‖⁻¹ * (f p.1 * g p.2))
  refine Converges.integral_mul ⟨fun n=>((a.1 n).comp measurable_fst).mul ((b.1 n).comp measurable_snd),fun k=>?_,?_⟩ (Weight.inv_norm Onto.fst_sub_snd)
  --> k : ℕ  ⊢ ∃ C, ∀ (n : ℕ) (x : Space × Space), (1 + ‖x‖) ^ k * |F n x.1 * G n x.2| ≤ C
  · obtain ⟨C,c⟩:=a.decay k;obtain ⟨D,d⟩:=b.decay k
    --> C : ℝ;  c : ∀ (n : ℕ) (x : Space), (1 + ‖x‖) ^ k * |F n x| ≤ C;  D : ℝ
    --> d : ∀ (n : ℕ) (x : Space), (1 + ‖x‖) ^ k * |G n x| ≤ D
    refine ⟨C*D,fun n x=>le_trans ?_ (mul_le_mul (c n x.1) (d n x.2) (by positivity) (le_trans (by positivity) (c 0 0)))⟩
    --> n : ℕ;  x : Space × Space
    --> ⊢ (1 + ‖x‖) ^ k * |F n x.1 * G n x.2| ≤ (1 + ‖x.1‖) ^ k * |F n x.1| * ((1 + ‖x.2‖) ^ k * |G n x.2|)
    rw [mul_mul_mul_comm,←mul_pow,abs_mul];gcongr
    --> ⊢ 1 + ‖x‖ ≤ (1 + ‖x.1‖) * (1 + ‖x.2‖)
    have:=norm_nonneg x.1;have:=norm_nonneg x.2
    --> this✝ : 0 ≤ ‖x.1‖;  this : 0 ≤ ‖x.2‖
    rw [Prod.norm_def,max_def];/-> ⊢ (1 + if ‖x.1‖ ≤ ‖x.2‖ then ‖x.2‖ else ‖x.1‖) ≤ (1 + ‖x.1‖) * (1 + ‖x.2‖) -/ split_ifs <;> nlinarith
  --> ⊢ ∀ᵐ (x : Space × Space), Tendsto (fun x_1 => F x_1 x.1 * G x_1 x.2) atTop (𝓝 (f x.1 * g x.2))
  · filter_upwards [Measure.quasiMeasurePreserving_fst.ae a.tendsto,Measure.quasiMeasurePreserving_snd.ae b.tendsto] with x s t using s.mul t
def en (P H:ℕ→ℕ→ℝ)(G:ℕ→ℕ→ℕ→ℕ→ℝ):ℝ := nuclearRepulsion nuclei+2*∑ a∈range nB,∑ b∈range nB,P a b*H a b+∑ a∈range nB,∑ b∈range nB,∑ c∈range nB,∑ d∈range nB,(2*P a b*P c d-P a c*P b d)*G a b c d
lemma ene (u:ℕ→Space→ℝ)(h:∀a,Trial (u a))(C:Fin 18→ℕ→ℝ):hartreeFock nuclei (fun i x=>∑ a∈range nB,C i a*u a x) (fun i x=>∑ a∈range nB,C i a*u a x)=en (fun a b=>∑ i,C i a*C i b) (fun a b=>HH (u a) (u b)) (fun a b c d=>DD (fun x=>u a x*u b x) (fun x=>u c x*u d x)) := by
  rw [hfe _ (by intro i;fun_prop),en];congr 1
  --> ⊢ (nuclearRepulsion nuclei + 2 * ∑ i, HH (fun x => ∑ a ∈ range nB, C i a * u a x) fun x => ∑ a ∈ range nB, C i a * u a x) = nuclearRepulsion nuclei + 2 * ∑ a ∈ range nB, ∑ b ∈ range nB, (∑ i, C i a * C i b) * HH (u a) (u b)
  · congr 2
    --> ⊢ (∑ i, HH (fun x => ∑ a ∈ range nB, C i a * u a x) fun x => ∑ a ∈ range nB, C i a * u a x) = ∑ a ∈ range nB, ∑ b ∈ range nB, (∑ i, C i a * C i b) * HH (u a) (u b)
    simp only [HH,form₁_sum_sum (V:=fun x=> -VN x) (by fun_prop) _ _ _ _ (fun a _=>h a) (fun a _=>h a),sum_mul]
    --> ⊢ ∑ i, ∑ i_1 ∈ range nB, ∑ j ∈ range nB, C i i_1 * form₁ (fun x => -VN x) (u i_1) (u j) * C i j = ∑ x ∈ range nB, ∑ b ∈ range nB, ∑ i, C i x * C i b * form₁ (fun x => -VN x) (u x) (u b)
    simp only [sum_comm (s:=(univ:Finset (Fin 18))) (t:=range nB)];congr! 3;/-> x✝² : ℕ;  a✝² : x✝² ∈ range nB;  x✝¹ : ℕ;  a✝¹ : x✝¹ ∈ range nB;  x✝ : Fin 18;  a✝ : x✝ ∈ univ  ⊢ C x✝ x✝² * form₁ (fun x => -VN x) (u x✝²) (u x✝¹) * C x✝ x✝¹ = C x✝ x✝² * C x✝ x✝¹ * form₁ (fun x => -VN x) (u x✝²) (u x✝¹) -/ ring
  --> ⊢ (EE …) = ∑ a ∈ range nB, ∑ b ∈ range nB, ∑ c ∈ range nB, ∑ d ∈ range nB, ((2 * ∑ i, C i a * C i b) * ∑ i, C i c * C i d - (∑ i, C i a * C i c) * ∑ i, C i b * C i d) * …
  let s:=range nB×ˢrange nB
  have A (i j x):(∑ a∈range nB,C i a*u a x)*(∑ a∈range nB,C j a*u a x)=∑ p∈s,(C i p.1*C j p.2)*(u p.1 x*u p.2 x) := by
    rw [sum_mul_sum,sum_product];congr! 2;/-> x✝¹ : ℕ;  a✝¹ : x✝¹ ∈ range nB;  x✝ : ℕ;  a✝ : x✝ ∈ range nB  ⊢ C i x✝¹ * u x✝¹ x * (C j x✝ * u x✝ x) = C i (x✝¹, x✝).1 * C j (x✝¹, x✝).2 * (u (x✝¹, x✝).1 x * u (x✝¹, x✝).2 x) -/ ring
  have B (w:ℕ×ℕ→ℝ):DD (fun x=>∑ p∈s,w p*(u p.1 x*u p.2 x)) (fun x=>∑ p∈s,w p*(u p.1 x*u p.2 x))=∑ p∈s,∑ q∈s,w p*w q*DD (fun x=>u p.1 x*u p.2 x) (fun x=>u q.1 x*u q.2 x) := by
    rw [DD,repulsion_sum_sum _ _ _ _ (by intros;fun_prop) (by intros;fun_prop)];/-> ⊢ ∑ i ∈ s, w i * ∑ j ∈ s, w j * ∫ (x : Space) (y : Space), u i.1 x * u i.2 x * (u j.1 y * u j.2 y) / ‖x - y‖ = … -/ simp only [DD,mul_sum,mul_assoc]
  simp only [EE,sq,A]
  --> ⊢ ((2 * DD (fun x => ∑ x_1, ∑ p ∈ s, C x_1 p.1 * C x_1 p.2 * (u p.1 x * u p.2 x)) fun x => ∑ x_1, ∑ p ∈ s, C x_1 p.1 * C x_1 p.2 * (u p.1 x * u p.2 x)) - ∑ x, ∑ x_1, DD (fun x_2 => ∑ p ∈ s, C x p.1 * C x_1 p.2 * (u p.1 x_2 * u p.2 x_2)) fun x_2 => ∑ p ∈ s, C x p.1 * C x_1 p.2 * (u p.1 x_2 * u p.2 x_2)) = …
  simp only [sum_comm (s:=(univ:Finset (Fin 18))) (t:=s),←sum_mul,B]
  --> ⊢ ((2 * ∑ p ∈ s, ∑ q ∈ s, ((∑ i, C i p.1 * C i p.2) * ∑ i, C i q.1 * C i q.2) * DD (fun x => u p.1 x * u p.2 x) fun x => u q.1 x * u q.2 x) - ∑ x ∈ s, ∑ x_1 ∈ s, (∑ i, ∑ i_1, C i x.1 * C i_1 x.2 * (C i x_1.1 * C i_1 x_1.2)) * DD (fun x_2 => u x.1 x_2 * u x.2 x_2) fun x => u x_1.1 x * u x_1.2 x) = …
  simp only [s,sum_product,mul_sum (range nB),←sum_sub_distrib];congr! 4 with a _ b _ c _ d _
  --> a : ℕ;  a✝³ : a ∈ range nB;  b : ℕ;  a✝² : b ∈ range nB;  c : ℕ;  a✝¹ : c ∈ range nB;  d : ℕ
  --> a✝ : d ∈ range nB
  --> ⊢ (2 * (((∑ x, C x a * C x b) * ∑ x, C x c * C x d) * …) - (∑ x, ∑ x_1, C x a * C x_1 b * (C x c * C x_1 d)) * DD (fun x => u a x * u b x) fun x => u c x * u d x) = ((2 * ∑ i, C i a * C i b) * ∑ i, C i c * C i d - (∑ i, C i a * C i c) * ∑ i, C i b * C i d) * DD (fun x => u a x * u b x) fun x => u c x * u d x
  have:∑ i,∑ j,C i a*C j b*(C i c*C j d)=(∑ i,C i a*C i c)*∑ i,C i b*C i d := by rw [sum_mul_sum];congr! 2;/-> x✝¹ : Fin 18;  a✝¹ : x✝¹ ∈ univ;  x✝ : Fin 18;  a✝ : x✝ ∈ univ  ⊢ C x✝¹ a * C x✝ b * (C x✝¹ c * C x✝ d) = C x✝¹ a * C x✝¹ c * (C x✝ b * C x✝ d) -/ ring
  rw [this];/-> ⊢ (… - ((∑ i, C i a * C i c) * ∑ i, C i b * C i d) * …) = … -/ ring
lemma bep (i):0<be i := lt_max_of_lt_right (by norm_num)
def bu (i:ℕ) := gs (be i) (bp i)
@[fun_prop] lemma buT (i):Trial (bu i) := gsT (bep i) _
lemma bum (i j x):bu i x*bu j x=bK i j*gs (be i+be j) (bP i j) x := by
  have:=bep i;have:=bep j
  --> this✝ : 0 < be i;  this : 0 < be j
  simp only [bu,gs,bK,←exp_add];congr 1
  --> ⊢ -be i * ‖x - pt (bp i)‖ ^ 2 + -be j * ‖x - pt (bp j)‖ ^ 2 = -(be i * be j / (be i + be j)) * ∑ k ∈ range 3, (bp i k - bp j k) ^ 2 + -(be i + be j) * ‖x - pt (bP i j)‖ ^ 2
  simp [EuclideanSpace.norm_sq_eq,pt,sum_range_succ,Fin.sum_univ_three,bP];field_simp;ring
lemma bGe (a b c d):DD (fun x=>bu a x*bu b x) (fun x=>bu c x*bu d x)=bG a b c d := by
  rw [bG,←gsD (add_pos (bep a) (bep b)) (add_pos (bep c) (bep d))]
  --> ⊢ … = bK a b * bK c d * DD (gs (be a + be b) (bP a b)) (gs (be c + be d) (bP c d))
  simp only [DD,bum,←integral_const_mul];congr! 4;/-> x✝¹ x✝ : Space  ⊢ bK a b * gs (be a + be b) (bP a b) x✝¹ * (bK c d * gs (be c + be d) (bP c d) x✝) / ‖x✝¹ - x✝‖ = bK a b * bK c d * (gs (be a + be b) (bP a b) x✝¹ * gs (be c + be d) (bP c d) x✝ / ‖x✝¹ - x✝‖) -/ ring
lemma bHe (a b):HH (bu a) (bu b)=bH a b := by
  have p:=add_pos (bep a) (bep b)
  --> p : 0 < be a + be b
  rw [HH,form₁_eq (by fun_prop) (buT a) (buT b),bH,sub_eq_add_neg];congr 1
  --> ⊢ ∑ k, (∫ (x : Space), pd (unit k) (bu a) x * pd (unit k) (bu b) x) / 2 = ∑ k ∈ range 3, (∏ l ∈ range 3, if l = k then qm_slopes (be a) (bp a l) 0 (be b) (bp b l) 0 else qm_overlap (be a) (bp a l) 0 (be b) (bp b l) 0) / 2
  · have this (i):bu i=gto (be i) (pt (bp i)) 0 := by ext x;/-> x : Space  ⊢ bu i x = gto (be i) (pt (bp i)) 0 x -/ simp [bu,gs,gto]
    simp only [this,gto_slopes p,sum_range,prod_range,Fin.val_inj];/-> ⊢ ∑ x, (∏ x_1, if x_1 = x then qm_slopes (be a) ((pt (bp a)).ofLp x_1) (0 x_1) (be b) ((pt (bp b)).ofLp x_1) (0 x_1) else qm_overlap (be a) ((pt (bp a)).ofLp x_1) (0 x_1) (be b) ((pt (bp b)).ofLp x_1) (0 x_1)) / 2 = ∑ x, (∏ x_1, if x_1 = x then qm_slopes (be a) (bp a ↑x_1) 0 (be b) (bp b ↑x_1) 0 else qm_overlap (be a) (bp a ↑x_1) 0 (be b) (bp b ↑x_1) 0) / 2 -/ rfl
  --> ⊢ ∫ (x : Space), -VN x * (bu a x * bu b x) = -∑ c ∈ range 12, Zt (ty c) * bK a b * (2 * π / (be a + be b) * boys 0 ((be a + be b) * ∑ k ∈ range 3, (bP a b k - RR c k) ^ 2))
  simp only [neg_mul,integral_neg,VN,sum_mul];rw [integral_finsetSum _ (by intros;fun_prop)];congr! 2 with c
  --> c : ℕ;  a✝ : c ∈ range 12
  --> ⊢ ∫ (a_1 : Space), Zt (ty c) * (1 / ‖a_1 - pt (RR c)‖) * (bu a a_1 * bu b a_1) = …
  rw [←ptd,←hc0,←hermiteGauss_coulomb p,←integral_const_mul];simp only [bum,gsH];congr! 2;/-> x✝ : Space  ⊢ Zt (ty c) * (1 / ‖x✝ - pt (RR c)‖) * (bK a b * hermiteGauss (be a + be b) 0 (pt (bP a b) - x✝)) = Zt (ty c) * bK a b * (1 / ‖x✝ - pt (RR c)‖ * hermiteGauss (be a + be b) 0 (pt (bP a b) - x✝)) -/ ring
lemma enu:en bD bH bG=upB := by
  have K (a b):bK a b=bK b a := by simp only [bK,sum_range_succ,sum_range_zero];congr 1;/-> ⊢ -(be a * be b / (be a + be b)) * (0 + (bp a 0 - bp b 0) ^ 2 + (bp a 1 - bp b 1) ^ 2 + (bp a 2 - bp b 2) ^ 2) = -(be b * be a / (be b + be a)) * (0 + (bp b 0 - bp a 0) ^ 2 + (bp b 1 - bp a 1) ^ 2 + (bp b 2 - bp a 2) ^ 2) -/ ring
  have P (a b k):bP a b k=bP b a k := by unfold bP;/-> ⊢ (be a * bp a k + be b * bp b k) / (be a + be b) = (be b * bp b k + be a * bp a k) / (be b + be a) -/ ring
  have D (a b):bD a b=bD b a := sum_congr rfl fun _ _=>mul_comm _ _
  have t:=tri nB (fun _ _=>1) bE (fun a b=>by
    --> a b : ℕ  ⊢ bE a b = bE b a
    unfold bE;congr! 2;simp only [bG,K b a,P b a,D b a,add_comm (be b) (be a)];/-> a✝¹ : x✝¹ ∈ range nB;  a✝ : x✝ ∈ range (x✝¹ + 1)  ⊢ (long) -/ ring)
  --> t : ∑ a ∈ range nB, ∑ b ∈ range nB, 1 * bE a b = ∑ a ∈ range nB, ∑ b ∈ range (a + 1), (if a = b then 0.5 else 1) * (1 + 1) * bE a b
  simp only [one_mul,one_add_one_eq_two] at t
  --> t : ∑ x ∈ range nB, ∑ x_1 ∈ range nB, bE x x_1 = ∑ x ∈ range nB, ∑ x_1 ∈ range (x + 1), (if x = x_1 then 0.5 else 1) * 2 * bE x x_1
  rw [en,upB,←t,nuce,nuclearRepulsion_nucleiOf,enuc];congr 1
  --> ⊢ ∑ a ∈ range nB, ∑ b ∈ range nB, ∑ c ∈ range nB, ∑ d ∈ range nB, (2 * bD a b * bD c d - bD a c * bD b d) * bG a b c d = ∑ x ∈ range nB, ∑ x_1 ∈ range nB, bE x x_1
  refine sum_congr rfl fun a _=>sum_congr rfl fun b _=>tri _ _ _ fun c d=>?_
  --> a : ℕ;  x✝¹ : a ∈ range nB;  b : ℕ;  x✝ : b ∈ range nB;  c d : ℕ  ⊢ bG a b c d = bG a b d c
  simp only [bG,K d c,P d c,add_comm (be d) (be c)]
theorem upp (h:Up.Facts)(B:ℝ)(hB:upB<B):∃φ:Fin 18→Space→ℝ,AreOrbitals φ∧hartreeFock nuclei φ φ<B := by
  have p:∀k<18,0<bn k := h.1
  choose F A using fun i=>(buT i).exists_approximates
  --> F : ℕ → ℕ → Space → ℝ;  A : ∀ (i : ℕ), Approximates (F i) (bu i)
  have T (a n):=(A a).test n
  --> T : ∀ (a n : ℕ), Test (F a n)
  have T' (a n):=(T a n).trial
  --> T' : ∀ (a n : ℕ), Trial (F a n)
  let S (n a b):ℝ := ∫ x,F a n x*F b n x
  have s (a b):To (S · a b) (bS a b) := by
    rw [bS,←gsO (bep a) (bep b)];/-> ⊢ To (fun x => S x a b) (∫ (x : Space), gs (be a) (bp a) x * gs (be b) (bp b) x) -/ exact ((A a).value.mul (A b).value).integral
  have v (k):k<18→∀i,To (fun n=>gv (S n) k i) (bv k i) := by
    induction k using Nat.strong_induction_on with | _ k ih=>
    --> ih : ∀ m < k, m < 18 → ∀ (i : ℕ), To (fun n => gv (S n) m i) (bv m i)
    intro hk i;rw [←gvb];unfold gv;simp only [gvb]
    --> hk : k < 18;  i : ℕ
    --> ⊢ To (fun n => bc k i - ∑ j, ip (S n) (gv (S n) ↑j) (bc k) / ip (S n) (gv (S n) ↑j) (gv (S n) ↑j) * gv (S n) (↑j) i) (bc k i - ∑ x, ip bS (bv ↑x) (bc k) / ip bS (bv ↑x) (bv ↑x) * bv (↑x) i)
    refine tendsto_const_nhds.sub (tendsto_finset_sum _ fun j _=>?_)
    --> j : Fin k;  x✝ : j ∈ univ
    --> ⊢ Tendsto (fun n => …) atTop (𝓝 (ip bS (bv ↑j) (bc k) / ip bS (bv ↑j) (bv ↑j) * bv (↑j) i))
    have t:=ih j j.2 (by omega)
    --> t : ∀ (i : ℕ), To (fun n => gv (S n) (↑j) i) (bv (↑j) i)
    exact ((ipt s (v:=fun _=>bc k) (V:=bc k) t (fun _=>tendsto_const_nhds)).div (ipt s t t) (p j (by omega)).ne').mul (t i)
  have N (k:Fin 18):To (fun n=>gn (S n) k) (bn k) := ipt s (v k k.2) (v k k.2)
  let C (n)(k:Fin 18)(a):=gv (S n) k a/√(gn (S n) k)
  have c (k:Fin 18)(a):To (C · k a) (bv k a/√(bn k)) := (v k k.2 a).div (N k).sqrt (sqrt_pos.2 (p k k.2)).ne'
  have d (a b):To (fun n=>∑ k,C n k a*C n k b) (bD a b) := by
    rw [bD,sum_range];/-> ⊢ To (fun n => ∑ k, C n k a * C n k b) (∑ i, bv (↑i) a / √(bn ↑i) * (bv (↑i) b / √(bn ↑i))) -/ exact tendsto_finset_sum _ fun k _=>(c k a).mul (c k b)
  let φ (n k x):=∑ a∈range nB,C n k a*F a n x
  have E:To (fun n=>hartreeFock nuclei (φ n) (φ n)) upB := by
    simp only [φ,fun n=>ene (F · n) (T' · n) (C n),←enu,en]
    refine (tendsto_const_nhds.add (Tendsto.const_mul _ ?_)).add ?_ <;> refine tendsto_finset_sum _ fun a _=>tendsto_finset_sum _ fun b _=>?_
    --> a : ℕ;  x✝¹ : a ∈ range nB;  b : ℕ;  x✝ : b ∈ range nB
    --> ⊢ Tendsto (fun n => (∑ i, C n i a * C n i b) * HH (F a n) (F b n)) atTop (𝓝 (bD a b * bH a b))
    · rw [←bHe];/-> ⊢ Tendsto (fun n => (∑ i, C n i a * C n i b) * HH (F a n) (F b n)) atTop (𝓝 (bD a b * HH (bu a) (bu b))) -/ exact (d a b).mul ((A a).tendsto_form₁ (A b) (by fun_prop))
    --> a : ℕ;  x✝¹ : a ∈ range nB;  b : ℕ;  x✝ : b ∈ range nB
    --> ⊢ Tendsto (fun n => ∑ x ∈ range nB, ∑ x_1 ∈ range nB, ((2 * ∑ i, C n i a * C n i b) * ∑ i, C n i x * C n i x_1 - (∑ i, C n i a * C n i x) * ∑ i, C n i b * C n i x_1) * DD (fun x => F a n x * F b n x) fun x_2 => F x n x_2 * F x_1 n x_2) atTop (𝓝 (∑ c ∈ range nB, ∑ d ∈ range nB, (2 * bD a b * bD c d - bD a c * bD b d) * bG a b c d))
    refine tendsto_finset_sum _ fun e _=>tendsto_finset_sum _ fun f _=>((((d a b).const_mul 2).mul (d e f)).sub ((d a e).mul (d b f))).mul ?_
    --> e : ℕ;  x✝¹ : e ∈ range nB;  f : ℕ;  x✝ : f ∈ range nB
    --> ⊢ Tendsto (fun n => DD (fun x => F a n x * F b n x) fun x => F e n x * F f n x) atTop (𝓝 (bG a b e f))
    rw [←bGe];/-> ⊢ Tendsto … atTop (𝓝 (DD (fun x => bu a x * bu b x) fun x => bu e x * bu f x)) -/ apply DDt ((A a).value.mul (A b).value) ((A e).value.mul (A f).value) <;> intros <;> fun_prop
  obtain ⟨n,l,q⟩:=((E.eventually_lt_const hB).and (eventually_all.2 fun k=>(N k).eventually_const_lt (p k k.2))).exists
  --> n : ℕ;  l : hartreeFock nuclei (φ n) (φ n) < B;  q : ∀ (i : Fin 18), 0 < gn (S n) ↑i
  refine ⟨φ n,⟨fun i=>?_,fun i j=>?_⟩,l⟩
  --> i : Fin 18  ⊢ ContDiff ℝ (↑⊤) (φ n i) ∧ HasCompactSupport (φ n i)
  · have:=(Approximates.sum (range nB) (C n i) fun a _=>A a).test n
    --> this : Test fun x => ∑ a ∈ range nB, C n i a * F a n x
    exact ⟨this.1,this.2⟩
  --> i j : Fin 18  ⊢ ∫ (r : Space), φ n i r * φ n j r = if i = j then 1 else 0
  have:∫ x,φ n i x*φ n j x=ip (S n) (gv (S n) i) (gv (S n) j)/(√(gn (S n) i)*√(gn (S n) j)) := by
    simp only [φ];rw [integral_sum_mul_sum _ _ _ _ (by intros;/-> a✝¹ : i✝ ∈ range nB;  a✝ : j✝ ∈ range nB  ⊢ Integrable (fun x => F i✝ n x * F j✝ n x) volume -/ fun_prop)]
    --> ⊢ ∑ i_1 ∈ range nB, ∑ j_1 ∈ range nB, (C n i i_1 * ∫ (x : Space), F i_1 n x * F j_1 n x) * C n j j_1 = …
    simp only [ip,mul_sum,sum_div];refine sum_congr rfl fun a _=>sum_congr rfl fun b _=>?_
    --> a : ℕ;  x✝¹ : a ∈ range nB;  b : ℕ;  x✝ : b ∈ range nB
    --> ⊢ (C n i a * ∫ (x : Space), F a n x * F b n x) * C n j b = gv (S n) (↑i) a * (S n a b * gv (S n) (↑j) b) / (√(gn (S n) ↑i) * √(gn (S n) ↑j))
    change C n i a*S n a b*C n j b=_
    --> ⊢ C n i a * S n a b * C n j b = …
    simp only [C];/-> ⊢ gv (S n) (↑i) a / √(gn (S n) ↑i) * S n a b * (gv (S n) (↑j) b / √(gn (S n) ↑j)) = … -/ ring
  rw [this];split_ifs with e
  --> e : i = j  ⊢ ip (S n) (gv (S n) ↑i) (gv (S n) ↑j) / (√(gn (S n) ↑i) * √(gn (S n) ↑j)) = 1
  · rw [e,mul_self_sqrt (q j).le];/-> ⊢ ip (S n) (gv (S n) ↑j) (gv (S n) ↑j) / gn (S n) ↑j = 1 -/ exact div_self (q j).ne'
  --> e : ¬i = j  ⊢ ip (S n) (gv (S n) ↑i) (gv (S n) ↑j) / (√(gn (S n) ↑i) * √(gn (S n) ↑j)) = 0
  · rw [gvo (S n) (fun a b=>by simp only [S,mul_comm]) (fun k hk=>q ⟨k,hk⟩) i i.2 j j.2 (Fin.val_ne_of_ne e),zero_div]
end
end

-- Module Bx
def Bx.Facts : Prop :=
  (∀ «i» : ℕ, «i» < Numerics.«nT» → (((0 : ℝ) ≤ (Numerics.«ta» «i»)) ∧ (∀ «k» : ℕ, «k» < (3 : ℕ) → ((|(Numerics.«tp» «i» «k»)|) ≤ (32 : ℝ))))) ∧
  (∀ «q» : ℕ, «q» < (2 : ℕ) → ((((Numerics.«xq» «q») = «q») ∧ («q» < (Numerics.«nX»))) ∧ ((∀ «k» : ℕ, «k» < (3 : ℕ) → … (the rest restates the numerics in Lean)
section
open MeasureTheory Finset Real QM Numerics Filter Topology
noncomputable section
lemma tay (u v t:ℝ)(hv:v≤0)(ht:|t|≤1):|exp (u*t+v*t^2)-∑ n∈range 8,pc u v n*t^n|≤pe u v := by
  let A:=u*pc u v 7+2*v*pc u v 6
  let B:=2*v*pc u v 7
  have d (s:ℝ):HasDerivAt (fun s:ℝ=>exp (u*t+v*t^2-(u*(s*t)+v*(s*t)^2))*∑ n∈range 8,pc u v n*(s*t)^n) (-(exp (u*t+v*t^2-(u*(s*t)+v*(s*t)^2))*(A+B*(s*t))*(s*t)^7*t)) s := by
    have i:=(hasDerivAt_id' s).mul_const t
    --> i : HasDerivAt (fun y => y * t) (1 * t) s
    refine ((((i.const_mul u).fun_add ((i.fun_pow 2).const_mul v)).const_sub (u*t+v*t^2)).exp.fun_mul (HasDerivAt.fun_sum (u:=range 8) fun n _=>(i.fun_pow n).const_mul (pc u v n))).congr_deriv ?_
    --> ⊢ … * -(u * (1 * t) + v * (↑2 * (s * t) ^ (2 - 1) * (1 * t))) * ∑ i ∈ range 8, pc u v i * (s * t) ^ i + … * ∑ i ∈ range 8, pc u v i * (↑i * (s * t) ^ (i - 1) * (1 * t)) = -(rexp (u * t + v * t ^ 2 - (u * (s * t) + v * (s * t) ^ 2)) * (A + B * (s * t)) * (s * t) ^ 7 * t)
    generalize exp _=e
    --> e : ℝ  ⊢ e * … * … + e * … = -(e * (A + B * (s * t)) * (s * t) ^ 7 * t)
    simp [sum_range_succ,pc,A,B];ring
  have:=norm_image_sub_le_of_norm_deriv_le_segment_01' (C:=pe u v) (fun s _=>(d s).hasDerivWithinAt) (fun s ⟨a,b⟩=>by
    --> s : ℝ;  x✝ : s ∈ Set.Ico 0 1;  a : 0 ≤ s;  b : s < 1
    --> ⊢ ‖-(rexp (u * t + v * t ^ 2 - (u * (s * t) + v * (s * t) ^ 2)) * (A + B * (s * t)) * (s * t) ^ 7 * t)‖ ≤ pe u v
    have hs:|s|≤1 := by rw [abs_of_nonneg a];/-> ⊢ s ≤ 1 -/ exact b.le
    have ut:u*t≤|u| := (le_abs_self _).trans (by rw [abs_mul];/-> ⊢ |u| * |t| ≤ |u| -/ exact mul_le_of_le_one_right (abs_nonneg _) ht)
    have e:u*t+v*t^2-(u*(s*t)+v*(s*t)^2)≤|u| := by
      nlinarith [mul_nonneg (mul_nonneg (neg_nonneg.2 hv) (sq_nonneg t)) (show 0≤1-s^2 by nlinarith),abs_nonneg u]
    have f:|A+B*(s*t)|≤|A|+|B| *(1*1) := (abs_add_le _ _).trans (by rw [abs_mul B,abs_mul s];/-> ⊢ |A| + |B| * (|s| * |t|) ≤ |A| + |B| * (1 * 1) -/ gcongr)
    simp only [norm_neg,norm_mul,norm_pow,norm_eq_abs,abs_exp]
    --> ⊢ … * |A + B * (s * t)| * (|s| * |t|) ^ 7 * |t| ≤ pe u v
    calc _≤exp |u| *(|A|+|B| *(1*1))*(1*1)^7*1 := by gcongr
      _=_ := by simp [pe,A,B])
  --> this : ‖rexp (u * t + v * t ^ 2 - (u * (1 * t) + v * (1 * t) ^ 2)) * ∑ n ∈ range 8, pc u v n * (1 * t) ^ n - rexp (u * t + v * t ^ 2 - (u * (0 * t) + v * (0 * t) ^ 2)) * ∑ n ∈ range 8, pc u v n * (0 * t) ^ n‖ ≤ pe u v
  rw [abs_sub_comm];convert this using 1;/-> ⊢ |∑ n ∈ range 8, pc u v n * t ^ n - rexp (u * t + v * t ^ 2)| = ‖rexp (u * t + v * t ^ 2 - (u * (1 * t) + v * (1 * t) ^ 2)) * ∑ n ∈ range 8, pc u v n * (1 * t) ^ n - rexp (u * t + v * t ^ 2 - (u * (0 * t) + v * (0 * t) ^ 2)) * ∑ n ∈ range 8, pc u v n * (0 * t) ^ n‖ -/ simp [sum_range_succ,pc]
lemma pr3 (f P M e:ℕ→ℝ)(n:ℕ)(h:∀k<n,|P k|≤M k∧|f k-P k|≤e k):|∏ k∈range n,P k|≤∏ k∈range n,M k∧|∏ k∈range n,f k-∏ k∈range n,P k|≤∏ k∈range n,(M k+e k)-∏ k∈range n,M k := by
  have m {a b c d:ℝ}(x:|a|≤b)(y:|c|≤d):|a*c|≤b*d := by rw [abs_mul];/-> ⊢ |a| * |c| ≤ b * d -/ exact mul_le_mul x y (abs_nonneg _) ((abs_nonneg _).trans x)
  induction n with
  --> h : ∀ k < 0, |P k| ≤ M k ∧ |f k - P k| ≤ e k
  --> ⊢ |∏ k ∈ range 0, P k| ≤ ∏ k ∈ range 0, M k ∧ |∏ k ∈ range 0, f k - ∏ k ∈ range 0, P k| ≤ ∏ k ∈ range 0, (M k + e k) - ∏ k ∈ range 0, M k
  | zero=>simp
  | succ n ih=>
    --> ih : (∀ k < n, |P k| ≤ M k ∧ |f k - P k| ≤ e k) → |∏ k ∈ range n, P k| ≤ ∏ k ∈ range n, M k ∧ |∏ k ∈ range n, f k - ∏ k ∈ range n, P k| ≤ ∏ k ∈ range n, (M k + e k) - ∏ k ∈ range n, M k
    --> h : ∀ k < n + 1, |P k| ≤ M k ∧ |f k - P k| ≤ e k
    --> ⊢ |∏ k ∈ range (n + 1), P k| ≤ ∏ k ∈ range (n + 1), M k ∧ |∏ k ∈ range (n + 1), f k - ∏ k ∈ range (n + 1), P k| ≤ ∏ k ∈ range (n + 1), (M k + e k) - ∏ k ∈ range (n + 1), M k
    obtain ⟨a,b⟩:=ih fun k hk=>h k (by omega)
    --> a : |∏ k ∈ range n, P k| ≤ ∏ k ∈ range n, M k
    --> b : |∏ k ∈ range n, f k - ∏ k ∈ range n, P k| ≤ ∏ k ∈ range n, (M k + e k) - ∏ k ∈ range n, M k
    obtain ⟨c,d⟩:=h n (by omega)
    --> c : |P n| ≤ M n;  d : |f n - P n| ≤ e n
    simp only [prod_range_succ];refine ⟨m a c,?_⟩
    --> ⊢ |(∏ k ∈ range n, f k) * f n - (∏ k ∈ range n, P k) * P n| ≤ (∏ k ∈ range n, (M k + e k)) * (M n + e n) - (∏ k ∈ range n, M k) * M n
    have x:=abs_le.1 (m a d);have y:=abs_le.1 (m b c);have z:=abs_le.1 (m b d)
    --> x : -((∏ k ∈ range n, M k) * e n) ≤ (∏ k ∈ range n, P k) * (f n - P n) ∧ (∏ k ∈ range n, P k) * (f n - P n) ≤ (∏ k ∈ range n, M k) * e n
    --> y : -((∏ k ∈ range n, (M k + e k) - ∏ k ∈ range n, M k) * M n) ≤ (∏ k ∈ range n, f k - ∏ k ∈ range n, P k) * P n ∧ (∏ k ∈ range n, f k - ∏ k ∈ range n, P k) * P n ≤ (∏ k ∈ range n, (M k + e k) - ∏ k ∈ range n, M k) * M n
    --> z : -((∏ k ∈ range n, (M k + e k) - ∏ k ∈ range n, M k) * e n) ≤ (∏ k ∈ range n, f k - ∏ k ∈ range n, P k) * (f n - P n) ∧ (∏ k ∈ range n, f k - ∏ k ∈ range n, P k) * (f n - P n) ≤ (∏ k ∈ range n, (M k + e k) - ∏ k ∈ range n, M k) * e n
    rw [abs_le];/-> ⊢ -(… - (∏ k ∈ range n, M k) * M n) ≤ (∏ k ∈ range n, f k) * f n - (∏ k ∈ range n, P k) * P n ∧ (∏ k ∈ range n, f k) * f n - (∏ k ∈ range n, P k) * P n ≤ (∏ k ∈ range n, (M k + e k)) * (M n + e n) - (∏ k ∈ range n, M k) * M n -/ constructor <;> linarith [x.1,x.2,y.1,y.2,z.1,z.2]
def bet (t:ℝ)(l:ℕ):ℝ := (Nat.choose 7 l:ℝ)*(1+t)^l*(1-t)^(7-l)/128
lemma bete (t:ℝ)(n:ℕ)(h:n<8):∑ l∈range 8,Bm n l*bet t l=t^n := by
  simp only [sum_range_succ,sum_range_zero,Bm,bet]
  interval_cases n <;> norm_num [Bz,Nat.choose] <;> ring
lemma bets (t:ℝ)(p:ℕ→ℝ):∑ n∈range 8,p n*t^n=∑ l∈range 8,(∑ n∈range 8,p n*Bm n l)*bet t l := by
  simp only [sum_mul];rw [sum_comm];refine sum_congr rfl fun n h=>?_
  --> n : ℕ;  h : n ∈ range 8  ⊢ p n * t ^ n = ∑ x ∈ range 8, p n * Bm n x * bet t x
  simp only [mul_assoc,←mul_sum,bete t n (mem_range.1 h)]
lemma avg {t:ℝ}(h:|t|≤1)(c e:ℕ→ℝ)(B:ℝ)(p:∀l,0≤e l)(q:∀l,c l≤B+e l):∑ l∈range 8,c l*bet t l≤B+∑ l∈range 8,e l := by
  have o:∑ l∈range 8,bet t l=1 := by simpa [Bm,Bz] using bete t 0 (by omega)
  obtain ⟨a,b⟩:=abs_le.1 h
  --> a : -1 ≤ t;  b : t ≤ 1
  have:0≤1+t := by linarith
  have:0≤1-t := by linarith
  rw [←mul_one (B+_),←o,mul_sum]
  --> ⊢ ∑ l ∈ range 8, c l * bet t l ≤ ∑ i ∈ range 8, (B + ∑ l ∈ range 8, e l) * bet t i
  exact sum_le_sum fun l hl=>mul_le_mul_of_nonneg_right ((q l).trans (add_le_add le_rfl (single_le_sum (fun l _=>p l) hl))) (by unfold bet;/-> l : ℕ;  hl : l ∈ range 8  ⊢ 0 ≤ ↑(Nat.choose 7 l) * (1 + t) ^ l * (1 - t) ^ (7 - l) / 128 -/ positivity)
def tm (q i:ℕ)(x:ℕ→ℝ):ℝ := tc q i*exp (-ta i*∑ k∈range 3,(x k-tp i k)^2)
lemma leafb (b:ℕ)(x:ℕ→ℝ)(h:∀k<3,|x k-xm b k|≤xh b k)(p:∀j<xn b,0≤ta (idx b j)):∑ j∈range (xn b),tm (xq b) (idx b j) x≤leaf b := by
  have:∀k<3,∃t:ℝ,|t|≤1∧x k=xm b k+xh b k*t := fun k hk=>by
    --> k : ℕ;  hk : k < 3  ⊢ ∃ t, |t| ≤ 1 ∧ x k = xm b k + xh b k * t
    have a:=h k hk
    --> a : |x k - xm b k| ≤ xh b k
    rcases ((abs_nonneg _).trans a).eq_or_lt with e|e
    --> e : 0 = xh b k
    · rw [←e] at a;/-> a : |x k - xm b k| ≤ 0 -/ exact ⟨0,by simp,by simpa [sub_eq_zero] using a⟩
    --> e : 0 < xh b k
    · exact ⟨(x k-xm b k)/xh b k,by rwa [abs_div,abs_of_pos e,div_le_one e],by field_simp;/-> ⊢ x k = xm b k + (x k - xm b k) -/ ring⟩
  choose! t ht hx using this
  --> t : ℕ → ℝ;  ht : ∀ k < 3, |t k| ≤ 1;  hx : ∀ k < 3, x k = xm b k + xh b k * t k
  unfold leaf;extract_lets u v w P M pb pp co
  --> u v w : ℕ → ℕ → ℝ;  P : ℕ → ℕ → ℕ → ℝ;  M : ℕ → ℕ → ℝ;  pb pp co : ℕ → ℕ → ℕ → ℝ
  --> ⊢ … ≤ xb b + ∑ l ∈ range 8, ∑ m ∈ range 8, ∑ n ∈ range 8, max (co l m n - xb b) 0 + ∑ j ∈ range (xn b), |tc (xq b) (idx b j)| * (∏ k ∈ range 3, (M j k + w j k * pe (u j k) (v j k)) - ∏ k ∈ range 3, M j k)
  have A (j)(hj:j∈range (xn b)):tm (xq b) (idx b j) x≤(∑ l∈range 8,∑ m∈range 8,∑ n∈range 8,pp l m j*pb j 2 n*(bet (t 0) l*bet (t 1) m*bet (t 2) n))+|tc (xq b) (idx b j)| *(∏ k∈range 3,(M j k+w j k*pe (u j k) (v j k))-∏ k∈range 3,M j k) := by
    have a:=(pr3 (fun k=>exp (-ta (idx b j)*(x k-tp (idx b j) k)^2)) (fun k=>∑ n∈range 8,P j k n*t k^n) (M j) (fun k=>w j k*pe (u j k) (v j k)) 3 fun k hk=>by
      --> k : ℕ;  hk : k < 3
      --> ⊢ |∑ n ∈ range 8, P j k n * t k ^ n| ≤ M j k ∧ |rexp (-ta (idx b j) * (x k - tp (idx b j) k) ^ 2) - ∑ n ∈ range 8, P j k n * t k ^ n| ≤ w j k * pe (u j k) (v j k)
      constructor
      --> ⊢ |∑ n ∈ range 8, P j k n * t k ^ n| ≤ M j k
      · refine (abs_sum_le_sum_abs _ _).trans (sum_le_sum fun n _=>?_)
        --> n : ℕ;  x✝ : n ∈ range 8  ⊢ |P j k n * t k ^ n| ≤ |P j k n|
        rw [abs_mul,abs_pow];/-> ⊢ |P j k n| * |t k| ^ n ≤ |P j k n| -/ exact mul_le_of_le_one_right (abs_nonneg _) (pow_le_one₀ (abs_nonneg _) (ht k hk))
      --> ⊢ |rexp (-ta (idx b j) * (x k - tp (idx b j) k) ^ 2) - ∑ n ∈ range 8, P j k n * t k ^ n| ≤ w j k * pe (u j k) (v j k)
      have e:exp (-ta (idx b j)*(x k-tp (idx b j) k)^2)=w j k*exp (u j k*t k+v j k*t k^2) := by
        simp only [w,u,v,←exp_add,hx k hk];congr 1;/-> ⊢ -ta (idx b j) * (xm b k + xh b k * t k - tp (idx b j) k) ^ 2 = -ta (idx b j) * (xm b k - tp (idx b j) k) ^ 2 + (-2 * ta (idx b j) * (xm b k - tp (idx b j) k) * xh b k * t k + -ta (idx b j) * xh b k ^ 2 * t k ^ 2) -/ ring
      have W:0<w j k := exp_pos _
      simp only [e,P,mul_assoc (w j k),←mul_sum,←mul_sub,abs_mul,abs_of_pos W]
      --> ⊢ w j k * |rexp (u j k * t k + v j k * t k ^ 2) - ∑ i ∈ range 8, pc (u j k) (v j k) i * t k ^ i| ≤ w j k * pe (u j k) (v j k)
      exact mul_le_mul_of_nonneg_left (tay _ _ _ (mul_nonpos_of_nonpos_of_nonneg (neg_nonpos.2 (p j (mem_range.1 hj))) (sq_nonneg _)) (ht k hk)) W.le).2
    --> a : |∏ k ∈ range 3, rexp (-ta (idx b j) * (x k - tp (idx b j) k) ^ 2) - ∏ k ∈ range 3, ∑ n ∈ range 8, P j k n * t k ^ n| ≤ ∏ k ∈ range 3, (M j k + w j k * pe (u j k) (v j k)) - ∏ k ∈ range 3, M j k
    have c:=mul_le_mul_of_nonneg_left a (abs_nonneg (tc (xq b) (idx b j)))
    --> c : |tc (xq b) (idx b j)| * |∏ k ∈ range 3, rexp (-ta (idx b j) * (x k - tp (idx b j) k) ^ 2) - ∏ k ∈ range 3, ∑ n ∈ range 8, P j k n * t k ^ n| ≤ |tc (xq b) (idx b j)| * (∏ k ∈ range 3, (M j k + w j k * pe (u j k) (v j k)) - ∏ k ∈ range 3, M j k)
    rw [←abs_mul,←exp_sum,←mul_sum] at c
    --> c : |tc (xq b) (idx b j) * (rexp (-ta (idx b j) * ∑ i ∈ range 3, (x i - tp (idx b j) i) ^ 2) - …)| ≤ …
    have e:(∑ l∈range 8,∑ m∈range 8,∑ n∈range 8,pp l m j*pb j 2 n*(bet (t 0) l*bet (t 1) m*bet (t 2) n))=tc (xq b) (idx b j)*∏ k∈range 3,∑ n∈range 8,P j k n*t k^n := by
      have z (k):∑ n∈range 8,P j k n*t k^n=∑ l∈range 8,pb j k l*bet (t k) l := bets _ _
      simp only [z,prod_range_succ,prod_range_zero,one_mul]
      --> ⊢ … = tc (xq b) (idx b j) * (((∑ l ∈ range 8, pb j 0 l * bet (t 0) l) * ∑ l ∈ range 8, pb j 1 l * bet (t 1) l) * ∑ l ∈ range 8, pb j 2 l * bet (t 2) l)
      rw [mul_assoc,sum_mul_sum,sum_mul];simp only [mul_sum,pp]
      --> ⊢ ∑ x ∈ range 8, ∑ x_1 ∈ range 8, ∑ x_2 ∈ range 8, tc (xq b) (idx b j) * pb j 0 x * pb j 1 x_1 * pb j 2 x_2 * (bet (t 0) x * bet (t 1) x_1 * bet (t 2) x_2) = ∑ x ∈ range 8, ∑ x_1 ∈ range 8, ∑ i ∈ range 8, tc (xq b) (idx b j) * (pb j 0 x * bet (t 0) x * (pb j 1 x_1 * bet (t 1) x_1 * (pb j 2 i * bet (t 2) i)))
      refine sum_congr rfl fun _ _=>sum_congr rfl fun _ _=>sum_congr rfl fun _ _=>by ring
    rw [e,tm];/-> ⊢ tc (xq b) (idx b j) * rexp (-ta (idx b j) * ∑ k ∈ range 3, (x k - tp (idx b j) k) ^ 2) ≤ tc (xq b) (idx b j) * ∏ k ∈ range 3, ∑ n ∈ range 8, P j k n * t k ^ n + … -/ linarith only [(abs_le.1 c).2]
  refine (sum_le_sum A).trans ?_
  --> ⊢ ∑ i ∈ range (xn b), (∑ l ∈ range 8, ∑ m ∈ range 8, ∑ n ∈ range 8, pp l m i * pb i 2 n * (bet (t 0) l * bet (t 1) m * bet (t 2) n) + |tc (xq b) (idx b i)| * (∏ k ∈ range 3, (M i k + w i k * pe (u i k) (v i k)) - ∏ k ∈ range 3, M i k)) ≤ …
  rw [sum_add_distrib];refine add_le_add ?_ le_rfl
  --> ⊢ ∑ x ∈ range (xn b), ∑ l ∈ range 8, ∑ m ∈ range 8, ∑ n ∈ range 8, pp l m x * pb x 2 n * … ≤ …
  trans ∑ l∈range 8,(∑ m∈range 8,(∑ n∈range 8,co l m n*bet (t 2) n)*bet (t 1) m)*bet (t 0) l
  --> ⊢ … ≤ ∑ l ∈ range 8, (∑ m ∈ range 8, (∑ n ∈ range 8, co l m n * bet (t 2) n) * bet (t 1) m) * bet (t 0) l
  · simp only [co,sum_mul]
    --> ⊢ … ≤ ∑ x ∈ range 8, ∑ x_1 ∈ range 8, ∑ x_2 ∈ range 8, ∑ i ∈ range (xn b), pp x x_1 i * pb i 2 x_2 * bet (t 2) x_2 * bet (t 1) x_1 * bet (t 0) x
    iterate 3 (rw [sum_comm];refine sum_le_sum fun _ _=>?_)
    --> x✝⁴ : x✝⁵ ∈ range 8;  x✝² : x✝³ ∈ range 8;  x✝ : x✝¹ ∈ range 8
    --> ⊢ ∑ x ∈ range (xn b), pp x✝⁵ x✝³ x * pb x 2 x✝¹ * (bet (t 0) x✝⁵ * bet (t 1) x✝³ * bet (t 2) x✝¹) ≤ ∑ i ∈ range (xn b), pp x✝⁵ x✝³ i * pb i 2 x✝¹ * bet (t 2) x✝¹ * bet (t 1) x✝³ * bet (t 0) x✝⁵
    exact sum_le_sum fun _ _=>le_of_eq (by ring)
  --> ⊢ ∑ l ∈ range 8, (∑ m ∈ range 8, (∑ n ∈ range 8, co l m n * bet (t 2) n) * bet (t 1) m) * bet (t 0) l ≤ …
  iterate 3 refine avg (ht _ (by omega)) _ _ _ (fun _=>by positivity) fun _=>?_
  --> ⊢ co x✝² x✝¹ x✝ ≤ xb b + max (co x✝² x✝¹ x✝ - xb b) 0
  exact sub_le_iff_le_add'.1 (le_max_left _ _)
theorem boxes (h:Bx.Facts)(q:ℕ)(hq:q<2)(x:ℕ→ℝ):∑ i∈range nT,tm q i x≤cap q := by
  obtain ⟨A,B,C,D,-⟩:=h
  --> A : ∀ i < nT, 0 ≤ ta i ∧ ∀ k < 3, |tp i k| ≤ 32
  --> B : ∀ q < 2, (xq q = q ∧ q < nX) ∧ (∀ k < 3, xm q k = 0 ∧ xh q k = 65536) ∧ ∑ i ∈ range nT, |tc q i| * rexp (-ta i * 4000000000) ≤ cap q
  --> C : ∀ b < nX, xc b = 0 ∨ b < xc b ∧ xc b + 1 < nX ∧ xk b < 3 ∧ ∀ s < 2, xq (xc b + s) = xq b ∧ ∀ k < 3, (xh (xc b + s) k = if k = xk b then xh b k / 2 else xh b k) ∧ xm (xc b + s) k = if k = xk b then xm b k + (↑s - 1 / 2) * xh b k else xm b k
  --> D : ∀ b < nX, 0 < xc b ∨ (∀ j < xn b, idx b j < nT ∧ ∀ l < j, idx b j < idx b l) ∧ leaf b + ∑ i ∈ range nT, far b i - ∑ j ∈ range (xn b), far b (idx b j) ≤ cap (xq b)
  have K (n:ℕ):∀b<nX,nX≤b+n→(∀k<3,|x k-xm b k|≤xh b k)→∑ i∈range nT,tm (xq b) i x≤cap (xq b) := by
    induction n with
    --> ⊢ ∀ b < nX, nX ≤ b + 0 → (∀ k < 3, |x k - xm b k| ≤ xh b k) → ∑ i ∈ range nT, tm (xq b) i x ≤ cap (xq b)
    | zero=>intros;/-> a✝² : b✝ < nX;  a✝¹ : nX ≤ b✝ + 0;  a✝ : ∀ k < 3, |x k - xm b✝ k| ≤ xh b✝ k  ⊢ ∑ i ∈ range nT, tm (xq b✝) i x ≤ cap (xq b✝) -/ omega
    | succ n ih=>
      --> ih : ∀ b < nX, nX ≤ b + n → (∀ k < 3, |x k - xm b k| ≤ xh b k) → ∑ i ∈ range nT, tm (xq b) i x ≤ cap (xq b)
      --> ⊢ ∀ b < nX, nX ≤ b + (n + 1) → (∀ k < 3, |x k - xm b k| ≤ xh b k) → ∑ i ∈ range nT, tm (xq b) i x ≤ cap (xq b)
      intro b hb hn hx
      --> b : ℕ;  hb : b < nX;  hn : nX ≤ b + (n + 1);  hx : ∀ k < 3, |x k - xm b k| ≤ xh b k
      rcases C b hb with c|⟨c,d,e,f⟩
      --> c : xc b = 0
      · obtain ⟨d,e⟩:=(D b hb).resolve_left (by omega)
        --> d : ∀ j < xn b, idx b j < nT ∧ ∀ l < j, idx b j < idx b l
        --> e : leaf b + ∑ i ∈ range nT, far b i - ∑ j ∈ range (xn b), far b (idx b j) ≤ cap (xq b)
        have l:=leafb b x hx fun j hj=>(A _ (d j hj).1).1
        --> l : ∑ j ∈ range (xn b), tm (xq b) (idx b j) x ≤ leaf b
        have s:=sum_le_sum_of_subset_of_nonneg (s:=(range (xn b)).image (idx b)) (t:=range nT) (f:=fun i=>far b i-tm (xq b) i x) (image_subset_iff.2 fun j hj=>mem_range.2 (d j (mem_range.1 hj)).1) (fun i hi _=>by
          --> i : ℕ;  hi : i ∈ range nT;  x✝ : i ∉ image (idx b) (range (xn b))  ⊢ 0 ≤ far b i - tm (xq b) i x
          rw [sub_nonneg,far,tm,show zer=0 by simp [zer]];split_ifs with g
          --> g : tc (xq b) i ≤ 0  ⊢ tc (xq b) i * rexp (-ta i * ∑ k ∈ range 3, (x k - tp i k) ^ 2) ≤ 0
          · exact mul_nonpos_of_nonpos_of_nonneg g (exp_pos _).le
          --> g : ¬tc (xq b) i ≤ 0
          --> ⊢ tc (xq b) i * rexp (-ta i * ∑ k ∈ range 3, (x k - tp i k) ^ 2) ≤ tc (xq b) i * rexp (-ta i * ∑ k ∈ range 3, max (|xm b k - tp i k| - xh b k) 0 ^ 2)
          refine mul_le_mul_of_nonneg_left (exp_le_exp.2 (mul_le_mul_of_nonpos_left (sum_le_sum fun k hk=>?_) (neg_nonpos.2 (A i (mem_range.1 hi)).1))) (not_le.1 g).le
          --> k : ℕ;  hk : k ∈ range 3  ⊢ max (|xm b k - tp i k| - xh b k) 0 ^ 2 ≤ (x k - tp i k) ^ 2
          rw [←sq_abs (x k-_)];refine pow_le_pow_left₀ (le_max_right _ _) (max_le ?_ (abs_nonneg _)) 2
          --> ⊢ |xm b k - tp i k| - xh b k ≤ |x k - tp i k|
          linarith [hx k (mem_range.1 hk),abs_sub_le (xm b k) (x k) (tp i k),abs_sub_comm (x k) (xm b k)])
        --> s : ∑ i ∈ image (idx b) (range (xn b)), (far b i - tm (xq b) i x) ≤ ∑ i ∈ range nT, (far b i - tm (xq b) i x)
        rw [sum_image (fun i hi j hj e=>by
          --> i : ℕ;  hi : i ∈ ↑(range (xn b));  j : ℕ;  hj : j ∈ ↑(range (xn b));  e : idx b i = idx b j  ⊢ i = j
          have:=(d i (mem_range.1 hi)).2 j;have:=(d j (mem_range.1 hj)).2 i;omega)] at s
        --> s : ∑ x_1 ∈ range (xn b), (far b (idx b x_1) - tm (xq b) (idx b x_1) x) ≤ …
        simp only [sum_sub_distrib] at s;/-> s : ∑ x ∈ range (xn b), far b (idx b x) - ∑ x_1 ∈ range (xn b), tm (xq b) (idx b x_1) x ≤ ∑ x ∈ range nT, far b x - ∑ x_1 ∈ range nT, tm (xq b) x_1 x -/ linarith
      --> c : b < xc b;  d : xc b + 1 < nX;  e : xk b < 3
      --> f : ∀ s < 2, xq (xc b + s) = xq b ∧ ∀ k < 3, (xh (xc b + s) k = if k = xk b then xh b k / 2 else xh b k) ∧ xm (xc b + s) k = if k = xk b then xm b k + (↑s - 1 / 2) * xh b k else xm b k
      have:∃s:ℕ,s<2∧|x (xk b)-(xm b (xk b)+(s-1/2)*xh b (xk b))|≤xh b (xk b)/2 := by
        obtain ⟨_,_⟩:=abs_le.1 (hx _ e)
        --> left✝ : -xh b (xk b) ≤ x (xk b) - xm b (xk b);  right✝ : x (xk b) - xm b (xk b) ≤ xh b (xk b)
        rcases le_total (x (xk b)) (xm b (xk b)) with g|g
        --> g : x (xk b) ≤ xm b (xk b)
        · refine ⟨0,by omega,abs_le.2 ⟨?_,?_⟩⟩ <;> push_cast <;> linarith
        --> g : xm b (xk b) ≤ x (xk b)
        · refine ⟨1,by omega,abs_le.2 ⟨?_,?_⟩⟩ <;> push_cast <;> linarith
      obtain ⟨s,hs,g⟩:=this
      --> s : ℕ;  hs : s < 2;  g : |x (xk b) - (xm b (xk b) + (↑s - 1 / 2) * xh b (xk b))| ≤ xh b (xk b) / 2
      rw [←(f s hs).1];refine ih _ (by omega) (by omega) fun k hk=>?_
      --> k : ℕ;  hk : k < 3  ⊢ |x k - xm (xc b + s) k| ≤ xh (xc b + s) k
      obtain ⟨y,z⟩:=(f s hs).2 k hk
      --> y : xh (xc b + s) k = if k = xk b then xh b k / 2 else xh b k
      --> z : xm (xc b + s) k = if k = xk b then xm b k + (↑s - 1 / 2) * xh b k else xm b k
      rw [y,z];split_ifs with w
      --> w : k = xk b  ⊢ |x k - (xm b k + (↑s - 1 / 2) * xh b k)| ≤ xh b k / 2
      · rw [w];/-> ⊢ |x (xk b) - (xm b (xk b) + (↑s - 1 / 2) * xh b (xk b))| ≤ xh b (xk b) / 2 -/ exact g
      --> w : ¬k = xk b  ⊢ |x k - xm b k| ≤ xh b k
      · exact hx k hk
  obtain ⟨a,b,c⟩:=B q hq
  --> a : xq q = q ∧ q < nX;  b : ∀ k < 3, xm q k = 0 ∧ xh q k = 65536
  --> c : ∑ i ∈ range nT, |tc q i| * rexp (-ta i * 4000000000) ≤ cap q
  by_cases g:∀k<3,|x k|≤65536
  --> g : ∀ k < 3, |x k| ≤ 65536
  · have:=K nX q a.2 (by omega) fun k hk=>by rw [(b k hk).1,(b k hk).2,sub_zero];/-> k : ℕ;  hk : k < 3  ⊢ |x k| ≤ 65536 -/ exact g k hk
    --> this : ∑ i ∈ range nT, tm (xq q) i x ≤ cap (xq q)
    rwa [a.1] at this
  --> g : ¬∀ k < 3, |x k| ≤ 65536
  push Not at g;obtain ⟨k,hk,g⟩:=g
  --> k : ℕ;  hk : k < 3;  g : 65536 < |x k|
  refine le_trans (sum_le_sum fun i hi=>?_) c
  --> i : ℕ;  hi : i ∈ range nT  ⊢ tm q i x ≤ |tc q i| * rexp (-ta i * 4000000000)
  obtain ⟨d,e⟩:=A i (mem_range.1 hi)
  --> d : 0 ≤ ta i;  e : ∀ k < 3, |tp i k| ≤ 32
  refine mul_le_mul (le_abs_self _) (exp_le_exp.2 (mul_le_mul_of_nonpos_left ?_ (neg_nonpos.2 d))) (exp_pos _).le (abs_nonneg _)
  --> ⊢ 4000000000 ≤ ∑ k ∈ range 3, (x k - tp i k) ^ 2
  refine le_trans ?_ (single_le_sum (fun k _=>sq_nonneg (x k-tp i k)) (mem_range.2 hk))
  --> ⊢ 4000000000 ≤ (x k - tp i k) ^ 2
  have:65000≤|x k-tp i k| := by linarith [e k hk,abs_sub_abs_le_abs_sub (x k) (tp i k)]
  nlinarith only [this,sq_abs (x k-tp i k)]
lemma flat (m n:ℕ)(f:ℕ→ℕ→ℝ):∑ i∈range (m*n),f (i/n) (i%n)=∑ a∈range m,∑ b∈range n,f a b := by
  induction m with
  | zero=>simp
  | succ m ih=>
    rw [Nat.succ_mul,sum_range_add,ih,sum_range_succ];congr 1;refine sum_congr rfl fun b hb=>?_
    have h:=mem_range.1 hb
    rw [mul_comm,Nat.mul_add_div (by omega),Nat.mul_add_mod,Nat.div_eq_of_lt h,Nat.mod_eq_of_lt h];rfl
set_option maxRecDepth 100000 in
theorem box2 (h:Bx.Facts)(x:Space):∑ i∈range nG,gc i/ga i*gs (ga i) (gp i) x≤cap 0∧∑ c∈range 12,∑ j∈range 48,uc (ty c) j*gs (ua j) (RR c) x≤cap 1+∑ i∈range nG,gc i*gs (ga i) (gp i) x := by
  have ex:∃y:ℕ→ℝ,x=pt y := ⟨fun k=>if h:k<3 then x ⟨k,h⟩ else 0,by ext k;/-> k : Fin 3  ⊢ x.ofLp k = (pt fun k => if h : k < 3 then x.ofLp ⟨k, h⟩ else 0).ofLp k -/ simp [pt]⟩
  obtain ⟨y,hy⟩:=ex
  --> y : ℕ → ℝ;  hy : x = pt y
  have e (q:ℕ):∑ i∈range nT,tm q i y=∑ i∈range nG,(if q=0 then gc i/ga i else -gc i)*gs (ga i) (gp i) x+∑ c∈range 12,∑ j∈range 48,(if q=0 then 0 else uc (ty c) j)*gs (ua j) (RR c) x := by
    rw [←flat 12 48,show nT=nG+12*48 from by unfold nT;omega,sum_range_add,hy]
    --> ⊢ ∑ x ∈ range nG, tm q x y + ∑ x ∈ range (12 * 48), tm q (nG + x) y = ∑ i ∈ range nG, … * gs (ga i) (gp i) (pt y) + ∑ i ∈ range (12 * 48), (if q = 0 then 0 else uc (ty (i / 48)) (i % 48)) * gs (ua (i % 48)) (RR (i / 48)) (pt y)
    refine congrArg₂ _ (sum_congr rfl fun i hi=>?_) (sum_congr rfl fun i _=>?_)
    --> i : ℕ;  hi : i ∈ range nG
    --> ⊢ tm q i y = (if q = 0 then gc i / ga i else -gc i) * gs (ga i) (gp i) (pt y)
    · have l:=mem_range.1 hi
      --> l : i < nG
      simp [tm,gs,ptd,tc,ta,tp,l]
    --> i : ℕ;  x✝ : i ∈ range (12 * 48)
    --> ⊢ tm q (nG + i) y = (if q = 0 then 0 else uc (ty (i / 48)) (i % 48)) * gs (ua (i % 48)) (RR (i / 48)) (pt y)
    · simp [tm,gs,ptd,tc,ta,tp]
  have a:=boxes h 0 (by omega) y;have b:=boxes h 1 (by omega) y
  --> a : ∑ i ∈ range nT, tm 0 i y ≤ cap 0;  b : ∑ i ∈ range nT, tm 1 i y ≤ cap 1
  rw [e] at a b
  --> a : ∑ i ∈ range nG, (if 0 = 0 then gc i / ga i else -gc i) * gs (ga i) (gp i) x + ∑ c ∈ range 12, ∑ j ∈ range 48, (if 0 = 0 then 0 else uc (ty c) j) * gs (ua j) (RR c) x ≤ cap 0
  --> b : ∑ i ∈ range nG, (if 1 = 0 then gc i / ga i else -gc i) * gs (ga i) (gp i) x + ∑ c ∈ range 12, ∑ j ∈ range 48, (if 1 = 0 then 0 else uc (ty c) j) * gs (ua j) (RR c) x ≤ cap 1
  simp only [if_true,one_ne_zero,if_false,zero_mul,sum_const_zero,add_zero,neg_mul,sum_neg_distrib] at a b
  --> a : ∑ x_1 ∈ range nG, gc x_1 / ga x_1 * gs (ga x_1) (gp x_1) x ≤ cap 0
  --> b : -∑ x_1 ∈ range nG, gc x_1 * gs (ga x_1) (gp x_1) x + ∑ x_1 ∈ range 12, ∑ x_2 ∈ range 48, uc (ty x_1) x_2 * gs (ua x_2) (RR x_1) x ≤ cap 1
  exact ⟨a,by linarith only [b]⟩
end
end

-- Module Ra
def Ra.Facts : Prop :=
  (∀ «t» : ℕ, «t» < (4 : ℕ) → (∀ «i» : ℕ, «i» < (Numerics.«rn» «t») → ((0 : ℝ) ≤ (Numerics.«ra» «t» «i»)))) ∧
  (((Numerics.«rg» (0 : ℕ)) = (0 : ℝ)) ∧ ((Numerics.«rg» (Numerics.«nR»)) = (1000000 : ℝ))) ∧
  (∀ «j» : ℕ, «j» < (Numerics.«nR») → (((0 : ℝ) ≤ (Numerics.«rg» «j»)) ∧ … (the rest restates the numerics in Lean)
section
open MeasureTheory Finset Real QM Numerics Filter Topology
noncomputable section
def RS (t:ℕ)(z:ℝ):ℝ := ∑ i∈range (rn t),rc t i*exp (-ra t i*z)
lemma rlb (t:ℕ)(z h y:ℝ)(p:∀i<rn t,0≤ra t i)(a:z≤y)(b:y-z≤h):rl t z h≤RS t y := by
  unfold rl;extract_lets e
  --> e : ℕ → ℝ
  --> ⊢ ∑ i ∈ range (rn t), (e i + min (e i) 0 * (ra t i * h) ^ 2) - max 0 (h * ∑ i ∈ range (rn t), e i * ra t i) ≤ RS t y
  have A (s:ℝ):(y-z)*s≤ max 0 (h*s) := by
    rcases le_total s 0 with c|c
    --> c : s ≤ 0
    · exact le_max_of_le_left (by nlinarith)
    --> c : 0 ≤ s
    · exact le_max_of_le_right (by nlinarith)
  refine (sub_le_sub_left (A _) _).trans ?_
  --> ⊢ … - (y - z) * ∑ i ∈ range (rn t), e i * ra t i ≤ RS t y
  rw [mul_sum,←sum_sub_distrib];refine sum_le_sum fun i hi=>?_
  --> i : ℕ;  hi : i ∈ range (rn t)
  --> ⊢ e i + min (e i) 0 * (ra t i * h) ^ 2 - (y - z) * (e i * ra t i) ≤ rc t i * rexp (-ra t i * y)
  have q:=p i (mem_range.1 hi)
  --> q : 0 ≤ ra t i
  have B (e x H:ℝ)(a:0≤x)(b:x≤H):e+min e 0*H^2-e*x≤e*exp (-x) := by
    have l:=add_one_le_exp (-x)
    --> l : -x + 1 ≤ rexp (-x)
    have u:exp (-x)≤1-x+x^2 := by
      rw [exp_neg,inv_le_iff_one_le_mul₀ (exp_pos _)]
      --> ⊢ 1 ≤ (1 - x + x ^ 2) * rexp x
      nlinarith [mul_le_mul_of_nonneg_left (add_one_le_exp x) (show 0≤1-x+x^2 by nlinarith),pow_nonneg a 3]
    have:x^2≤H^2 := by gcongr
    rw [min_def];/-> ⊢ e + (if e ≤ 0 then e else 0) * H ^ 2 - e * x ≤ e * rexp (-x) -/ split_ifs <;> nlinarith
  have c:=B (e i) (ra t i*(y-z)) (ra t i*h) (by nlinarith) (by gcongr)
  --> c : e i + min (e i) 0 * (ra t i * h) ^ 2 - e i * (ra t i * (y - z)) ≤ e i * rexp (-(ra t i * (y - z)))
  have:e i*exp (-(ra t i*(y-z)))=rc t i*exp (-ra t i*y) := by simp only [e,mul_assoc,←exp_add];congr 2;/-> ⊢ -ra t i * z + -(ra t i * (y - z)) = -ra t i * y -/ ring
  linarith
lemma rad (h:Ra.Facts)(r:ℝ)(p:0<r):-RS 3 (r^2)≤ min (2/r) (1/r+0.85)∧∀t<3,Zt t≤r*(RS t (r^2)+0.00092)+0.0000041/r := by
  obtain ⟨A,⟨B,B'⟩,C,D,-⟩:=h
  --> A : ∀ t < 4, ∀ i < rn t, 0 ≤ ra t i;  B : rg 0 = 0;  B' : rg nR = 1000000
  --> C : ∀ j < nR, 0 ≤ rg j ∧ 0 < rg (j + 1) ∧ -rL j 3 ≤ min (2 / rg (j + 1)) (1 / rg (j + 1) + 0.85) ∧ ∀ t < 3, 0 ≤ rL j t + 92e-5 ∧ Zt t ≤ rg j * (rL j t + 92e-5) + 41e-7 / rg (j + 1)
  --> D : ∀ t < 4, ∑ i ∈ range (rn t), |rc t i| / ra t i ≤ ↑(if t = 3 then 1000000 else 100000000) ∧ ∀ i < rn t, 0 < ra t i
  by_cases g:r≤rg nR
  --> g : r ≤ rg nR
  · have this (n):r≤rg n→∃j<n,rg j≤r∧r≤rg (j+1) := by
      induction n with
      --> ⊢ r ≤ rg 0 → ∃ j < 0, rg j ≤ r ∧ r ≤ rg (j + 1)
      | zero=>intro;/-> a✝ : r ≤ rg 0 -/ linarith
      | succ n ih=>
        --> ih : r ≤ rg n → ∃ j < n, rg j ≤ r ∧ r ≤ rg (j + 1)
        --> ⊢ r ≤ rg (n + 1) → ∃ j < n + 1, rg j ≤ r ∧ r ≤ rg (j + 1)
        intro a;rcases le_total r (rg n) with b|b
        --> a : r ≤ rg (n + 1);  b : r ≤ rg n
        · obtain ⟨j,c,d⟩:=ih b;/-> j : ℕ;  c : j < n;  d : rg j ≤ r ∧ r ≤ rg (j + 1) -/ exact ⟨j,by omega,d⟩
        --> a : r ≤ rg (n + 1);  b : rg n ≤ r
        · exact ⟨n,by omega,b,a⟩
    obtain ⟨j,hj,a,b⟩:=this _ g
    --> j : ℕ;  hj : j < nR;  a : rg j ≤ r;  b : r ≤ rg (j + 1)
    obtain ⟨c,d,e,f⟩:=C j hj
    --> c : 0 ≤ rg j;  d : 0 < rg (j + 1);  e : -rL j 3 ≤ min (2 / rg (j + 1)) (1 / rg (j + 1) + 0.85)
    --> f : ∀ t < 3, 0 ≤ rL j t + 92e-5 ∧ Zt t ≤ rg j * (rL j t + 92e-5) + 41e-7 / rg (j + 1)
    have l (t)(ht:t<4):rL j t≤RS t (r^2) := rlb _ _ _ _ (A t ht) (by gcongr) (by gcongr)
    refine ⟨(neg_le_neg (l 3 (by omega))).trans (e.trans (by gcongr)),fun t ht=>(f t ht).2.trans ?_⟩
    --> t : ℕ;  ht : t < 3
    --> ⊢ rg j * (rL j t + 92e-5) + 41e-7 / rg (j + 1) ≤ r * (RS t (r ^ 2) + 92e-5) + 41e-7 / r
    have:=(f t ht).1;have:=l t (by omega);/-> this✝ : 0 ≤ rL j t + 92e-5;  this : rL j t ≤ RS t (r ^ 2) -/ gcongr
  --> g : ¬r ≤ rg nR
  rw [B',not_le] at g
  --> g : 1000000 < r
  have T (t)(ht:t<4):|RS t (r^2)*r^2|≤ if t=3 then 1000000 else 100000000 := by
    rw [RS,sum_mul];refine (abs_sum_le_sum_abs _ _).trans (le_trans (sum_le_sum fun i hi=>?_) ((D t ht).1.trans (by simp)))
    --> i : ℕ;  hi : i ∈ range (rn t)  ⊢ |rc t i * rexp (-ra t i * r ^ 2) * r ^ 2| ≤ |rc t i| / ra t i
    rw [le_div_iff₀ ((D t ht).2 i (mem_range.1 hi)),abs_mul,abs_mul,abs_exp,abs_sq,mul_assoc,mul_assoc]
    --> ⊢ |rc t i| * (rexp (-ra t i * r ^ 2) * (r ^ 2 * ra t i)) ≤ |rc t i|
    refine mul_le_of_le_one_right (abs_nonneg _) ?_
    --> ⊢ rexp (-ra t i * r ^ 2) * (r ^ 2 * ra t i) ≤ 1
    rw [neg_mul,exp_neg,inv_mul_le_iff₀ (exp_pos _)];/-> ⊢ r ^ 2 * ra t i ≤ rexp (ra t i * r ^ 2) * 1 -/ linarith [add_one_le_exp (ra t i*r^2)]
  constructor
  --> ⊢ -RS 3 (r ^ 2) ≤ min (2 / r) (1 / r + 0.85)
  · have a:=(abs_le.1 (T 3 (by omega))).1;rw [if_pos rfl] at a
    --> a : -1000000 ≤ RS 3 (r ^ 2) * r ^ 2
    have:-RS 3 (r^2)≤1/r := by rw [le_div_iff₀ p];by_contra! c;/-> c : 1 < -RS 3 (r ^ 2) * r  ⊢ False -/ nlinarith
    exact le_min (this.trans (by gcongr;norm_num)) (by linarith)
  --> ⊢ ∀ t < 3, Zt t ≤ r * (RS t (r ^ 2) + 92e-5) + 41e-7 / r
  intro t ht
  --> t : ℕ;  ht : t < 3
  have a:=(abs_le.1 (T t (by omega))).1;rw [if_neg ht.ne] at a
  --> a : -100000000 ≤ RS t (r ^ 2) * r ^ 2
  have:Zt t≤6 := by unfold Zt;/-> ⊢ ↑(if t = 0 then 6 else if t = 1 then 5 else 1) ≤ 6 -/ split_ifs <;> norm_num
  have:6≤r*(RS t (r^2)+0.00092) := by by_contra! c;/-> c : r * (RS t (r ^ 2) + 92e-5) < 6  ⊢ False -/ nlinarith
  have:0≤0.0000041/r := by positivity
  linarith
def KK (x y:Space):ℝ := ∑ i∈range 126,kb i*exp (-(1/kv i)*‖x-y‖^2)
lemma ksp (i):0<ks i := lt_max_of_lt_right (by norm_num)
lemma sep (t i):0<se t i := lt_max_of_lt_right (by norm_num)
lemma kvp (i):0<1/kv i := by unfold kv;/-> ⊢ 0 < 1 / if i < 100 then ks (i / 10) + ks (i % 10) else ks i + ks i -/ split_ifs <;> exact one_div_pos.2 (add_pos (ksp _) (ksp _))
lemma KKe (x y):KK x y= -RS 3 (‖x-y‖^2) := by
  rw [RS,←sum_neg_distrib];/-> ⊢ KK x y = ∑ x_1 ∈ range (rn 3), -(rc 3 x_1 * rexp (-ra 3 x_1 * ‖x - y‖ ^ 2)) -/ exact sum_congr rfl fun i hi=>by simp [rc,ra,show i<126 from mem_range.1 hi]
lemma KKp (h:Ra.Facts):PosKernel KK := by
  obtain ⟨-,-,-,-,A,B,-⟩:=h
  --> A : psd 10 fun i j => kA i j;  B : ∀ i < 10, ∀ j < 10, kA i j = kA j i
  have a:=(posKernel_of_psd A B (fun a (p:ℕ×Space)=>if a=p.1 then 1 else 0)).mul (posKernel_cloud_overlap (fun p:ℕ×Space=>p.2) (fun p=>ksp p.1))
  --> a : PosKernel fun x y => (∑ a ∈ range 10, ∑ b ∈ range 10, (if a = x.1 then 1 else 0) * kA a b * if b = y.1 then 1 else 0) * (rexp (-‖x.2 - y.2‖ ^ 2 / (ks x.1 + ks y.1)) / √(ks x.1 + ks y.1) ^ 3)
  have b:PosKernel fun x y:Space=>∑ i∈range 100,kb i*exp (-(1/kv i)*‖x-y‖^2) := by
    refine ⟨fun x y=>by rw [norm_sub_rev],fun n c x=>?_⟩
    --> n : ℕ;  c : Fin n → ℝ;  x : Fin n → Space
    --> ⊢ 0 ≤ ∑ i, ∑ j, (c i * ∑ i_1 ∈ range 100, kb i_1 * rexp (-(1 / kv i_1) * ‖x i - x j‖ ^ 2)) * c j
    have e (z:ℝ):∑ i∈range 100,kb i*exp (-(1/kv i)*z)=∑ a∈range 10,∑ b∈range 10,kA a b*(exp (-z/(ks a+ks b))/√(ks a+ks b)^3) := by
      rw [←flat];refine sum_congr rfl fun i hi=>?_
      --> i : ℕ;  hi : i ∈ range (10 * 10)
      --> ⊢ kb i * rexp (-(1 / kv i) * z) = kA (i / 10) (i % 10) * (rexp (-z / (ks (i / 10) + ks (i % 10))) / √(ks (i / 10) + ks (i % 10)) ^ 3)
      simp only [kb,kv,show i<100 from mem_range.1 hi,if_true];/-> ⊢ kA (i / 10) (i % 10) / √(ks (i / 10) + ks (i % 10)) ^ 3 * rexp (-(1 / (ks (i / 10) + ks (i % 10))) * z) = … -/ ring_nf
    have t:=(a.comp fun p:Fin n×Fin 10=>(p.2.val,x p.1)).sum_nonneg univ (fun p:Fin n×Fin 10=>c p.1) id
    --> t : 0 ≤ ∑ i, ∑ j, c i.1 * ((∑ a ∈ range 10, ∑ b ∈ range 10, (if a = (↑(id i).2, x (id i).1).1 then 1 else 0) * kA a b * if b = (↑(id j).2, x (id j).1).1 then 1 else 0) * (rexp (-‖(↑(id i).2, x (id i).1).2 - (↑(id j).2, x (id j).1).2‖ ^ 2 / (ks (↑(id i).2, x (id i).1).1 + ks (↑(id j).2, x (id j).1).1)) / √(ks (↑(id i).2, x (id i).1).1 + ks (↑(id j).2, x (id j).1).1) ^ 3)) * c j.1
    simp [Fintype.sum_prod_type] at t
    --> t : 0 ≤ ∑ x_1, ∑ x_2, ∑ x_3, ∑ x_4, c x_1 * (kA ↑x_2 ↑x_4 * (rexp (-‖x x_1 - x x_3‖ ^ 2 / (ks ↑x_2 + ks ↑x_4)) / √(ks ↑x_2 + ks ↑x_4) ^ 3)) * c x_3
    simp only [e];simp only [sum_range,mul_sum,sum_mul]
    --> ⊢ 0 ≤ ∑ x_1, ∑ x_2, ∑ x_3, ∑ i, c x_1 * (kA ↑x_3 ↑i * (rexp (-‖x x_1 - x x_2‖ ^ 2 / (ks ↑x_3 + ks ↑i)) / √(ks ↑x_3 + ks ↑i) ^ 3)) * c x_2
    exact t.trans (sum_congr rfl fun i _=>sum_comm).le
  have c (i):PosKernel fun x y:Space=>kb (100+i)*exp (-(1/kv (100+i))*‖x-y‖^2) := by
    apply PosKernel.const_mul (posKernel_gaussian (kvp _).le)
    --> ⊢ 0 ≤ kb (100 + i)
    rw [kb,if_neg (by omega)];/-> ⊢ 0 ≤ |kd (100 + i)| / √(kv (100 + i)) ^ 3 -/ positivity
  unfold KK;simp only [sum_range_add _ 100 26]
  --> ⊢ PosKernel fun x y => ∑ i ∈ range 100, kb i * rexp (-(1 / kv i) * ‖x - y‖ ^ 2) + ∑ x_1 ∈ range 26, kb (100 + x_1) * rexp (-(1 / kv (100 + x_1)) * ‖x - y‖ ^ 2)
  refine b.add ?_;apply PosKernel.sum;intro i _;/-> i : ℕ;  a✝ : i ∈ range 26  ⊢ PosKernel fun x y => kb (100 + i) * rexp (-(1 / kv (100 + i)) * ‖x - y‖ ^ 2) -/ exact c i
def VS (t:ℕ)(z:ℝ):ℝ := ∑ j∈range 9,∑ i∈range 126,sQ t j*kb i*ovl (se t j) (1/kv i) z
lemma VSe (t)(h:t<3)(z):VS t z=∑ i∈range (9*126),rc t (48+i)*exp (-ra t (48+i)*z) := by
  rw [VS,←flat];refine sum_congr rfl fun i _=>?_;/-> i : ℕ;  x✝ : i ∈ range (9 * 126)  ⊢ sQ t (i / 126) * kb (i % 126) * ovl (se t (i / 126)) (1 / kv (i % 126)) z = … -/ simp [rc,ra,h.ne,ovl,mul_assoc]
lemma RSe (t)(h:t<3)(z):RS t z=∑ j∈range 48,uc t j*exp (-ua j*z)+VS t z := by
  rw [VSe t h,RS,rn,if_neg h.ne,sum_range_add,add_left_inj]
  --> ⊢ ∑ x ∈ range 48, rc t x * rexp (-ra t x * z) = ∑ j ∈ range 48, uc t j * rexp (-ua j * z)
  exact sum_congr rfl fun i hi=>by simp [rc,ra,h.ne,mem_range.1 hi]
lemma ty3 (c):ty c<3 := by unfold ty;/-> ⊢ (if c = 3 then 1 else if c < 5 then 0 else 2) < 3 -/ split_ifs <;> omega
def sg (x:Space):ℝ := ∑ c∈range 12,∑ j∈range 9,sQ (ty c) j*gs (se (ty c) j) (RR c) x
@[fun_prop] lemma seT (t j p):Trial (gs (se t j) p) := gsT (sep _ _) _
@[fun_prop] lemma sgT:Trial sg := by unfold sg;/-> ⊢ Trial fun x => ∑ c ∈ range 12, ∑ j ∈ range 9, sQ (ty c) j * gs (se (ty c) j) (RR c) x -/ fun_prop
def VH (x:Space):ℝ := ∑ c∈range 12,VS (ty c) (‖x-pt (RR c)‖^2)
lemma VHe (x):∫ y,KK x y*sg y=VH x := by
  have t (i):Trial fun y:Space=>exp (-(1/kv i)*‖y-x‖^2) := by
    have:=kvp i;generalize 1/kv i=a at *;/-> a : ℝ;  this : 0 < a  ⊢ Trial fun y => rexp (-a * ‖y - x‖ ^ 2) -/ fun_prop (disch:=positivity)
  have I (c j i):Integrable fun y=>sQ (ty c) j*kb i*(exp (-(1/kv i)*‖y-x‖^2)*gs (se (ty c) j) (RR c) y) := (((t i).mul_tempered (seT _ _ _).tempered).const_mul _).integrable
  have this (y):KK x y*sg y=∑ c∈range 12,∑ j∈range 9,∑ i∈range 126,sQ (ty c) j*kb i*(exp (-(1/kv i)*‖y-x‖^2)*gs (se (ty c) j) (RR c) y) := by
    simp only [sg,mul_sum];simp only [KK,sum_mul,norm_sub_rev x y];congr! 3;/-> x✝² : ℕ;  a✝² : x✝² ∈ range 12;  x✝¹ : ℕ;  a✝¹ : x✝¹ ∈ range 9;  x✝ : ℕ;  a✝ : x✝ ∈ range 126  ⊢ kb x✝ * rexp (-(1 / kv x✝) * ‖y - x‖ ^ 2) * (sQ (ty x✝²) x✝¹ * gs (se (ty x✝²) x✝¹) (RR x✝²) y) = sQ (ty x✝²) x✝¹ * kb x✝ * (rexp (-(1 / kv x✝) * ‖y - x‖ ^ 2) * gs (se (ty x✝²) x✝¹) (RR x✝²) y) -/ ring
  simp only [this]
  --> ⊢ ∫ (y : Space), ∑ c ∈ range 12, ∑ j ∈ range 9, ∑ i ∈ range 126, sQ (ty c) j * kb i * (rexp (-(1 / kv i) * ‖y - x‖ ^ 2) * gs (se (ty c) j) (RR c) y) = VH x
  rw [integral_finsetSum _ fun c _=>integrable_finset_sum _ fun j _=>integrable_finset_sum _ fun i _=>I c j i];refine sum_congr rfl fun c _=>?_
  --> c : ℕ;  x✝ : c ∈ range 12
  --> ⊢ ∫ (a : Space), ∑ i ∈ range 9, ∑ i_1 ∈ range 126, sQ (ty c) i * kb i_1 * (rexp (-(1 / kv i_1) * ‖a - x‖ ^ 2) * gs (se (ty c) i) (RR c) a) = VS (ty c) (‖x - pt (RR c)‖ ^ 2)
  rw [integral_finsetSum _ fun j _=>integrable_finset_sum _ fun i _=>I c j i];refine sum_congr rfl fun j _=>?_
  --> j : ℕ;  x✝ : j ∈ range 9
  --> ⊢ ∫ (a : Space), ∑ i ∈ range 126, sQ (ty c) j * kb i * (rexp (-(1 / kv i) * ‖a - x‖ ^ 2) * gs (se (ty c) j) (RR c) a) = ∑ i ∈ range 126, sQ (ty c) j * kb i * ovl (se (ty c) j) (1 / kv i) (‖x - pt (RR c)‖ ^ 2)
  rw [integral_finsetSum _ fun i _=>I c j i];refine sum_congr rfl fun i _=>?_
  --> i : ℕ;  x✝ : i ∈ range 126  ⊢ ∫ (a : Space), … = …
  simp only [gsH];/-> ⊢ ∫ (a : Space), sQ (ty c) j * kb i * (rexp (-(1 / kv i) * ‖a - x‖ ^ 2) * hermiteGauss (se (ty c) j) 0 (pt (RR c) - a)) = … -/ rw [integral_const_mul,hermiteGauss_gaussian (sep _ _) (kvp i).le,hermiteGauss_zero,norm_sub_rev,ovl]
lemma KKb (x y):|KK x y|≤∑ i∈range 126,|kb i| := (abs_sum_le_sum_abs _ _).trans (sum_le_sum fun i _=>by
  --> ⊢ |kb i * rexp (-(1 / kv i) * ‖x - y‖ ^ 2)| ≤ |kb i|
  rw [abs_mul,abs_exp];/-> ⊢ |kb i| * rexp (-(1 / kv i) * ‖x - y‖ ^ 2) ≤ |kb i| -/ exact mul_le_of_le_one_right (abs_nonneg _) (exp_le_one_iff.2 (mul_nonpos_of_nonpos_of_nonneg (neg_nonpos.2 (kvp i).le) (sq_nonneg _))))
lemma two (h:Ra.Facts)(φ:Fin 18→Space→ℝ)(o:AreOrbitals φ):2*(∫ x,VH x*∑ i,φ i x^2)-(∫ x,VH x*sg x)-0.85*18≤EE φ := by
  have T (i):Trial (φ i) := Test.trial ⟨(o.1 i).1,(o.1 i).2⟩
  let r (x):=∑ i,φ i x^2
  have R:Rapid r := by unfold r;/-> ⊢ Rapid fun x => ∑ i, φ i x ^ 2 -/ fun_prop
  have S:=sgT.rapid
  --> S : Rapid sg
  have m:Measurable fun p:Space×Space=>KK p.1 p.2 := Continuous.measurable (by unfold KK;/-> ⊢ Continuous fun p => ∑ i ∈ range 126, kb i * rexp (-(1 / kv i) * ‖p.1 - p.2‖ ^ 2) -/ fun_prop)
  let k (f g:Space→ℝ)(p:Space×Space):=KK p.1 p.2*(f p.1*g p.2)
  have I {f g}(a:Rapid f)(b:Rapid g):Integrable (k f g) := (a.tensor b).integrable.bdd_mul m.aestronglyMeasurable (.of_forall fun p=>KKb _ _)
  have e {f g}(a:Rapid f)(b:Rapid g):∫ p,k f g p=∫ x,f x*∫ y,KK x y*g y := by
    refine (integral_prod _ (I a b)).trans ?_;/-> ⊢ ∫ (x : Space) (y : Space), k f g (x, y) = ∫ (x : Space), f x * ∫ (y : Space), KK x y * g y -/ simp only [k,←integral_const_mul,mul_left_comm]
  have p:=(KKp h).integral_nonneg m KKb (R.sub S).integrable
  --> p : 0 ≤ ∫ (y : Space), (r y - sg y) * ∫ (z : Space), KK y z * (r z - sg z) ∂volume ∂volume
  rw [←e (R.sub S) (R.sub S)] at p
  --> p : 0 ≤ ∫ (p : Space × Space), k (fun x => r x - sg x) (fun x => r x - sg x) p
  have x (p):k (fun x=>r x-sg x) (fun x=>r x-sg x) p=(k r r p-k r sg p)-(k sg r p-k sg sg p) := by simp only [k];/-> ⊢ KK p.1 p.2 * ((r p.1 - sg p.1) * (r p.2 - sg p.2)) = KK p.1 p.2 * (r p.1 * r p.2) - KK p.1 p.2 * (r p.1 * sg p.2) - (KK p.1 p.2 * (sg p.1 * r p.2) - KK p.1 p.2 * (sg p.1 * sg p.2)) -/ ring
  have s:∫ p,k sg r p=∫ p,k r sg p := by
    refine (integral_prod_swap _).symm.trans ?_;congr 1;ext p;simp only [k,Prod.swap];rw [(KKp h).symm];/-> p : Space × Space  ⊢ KK p.1 p.2 * (sg p.2 * r p.1) = KK p.1 p.2 * (r p.1 * sg p.2) -/ ring
  simp only [x] at p
  --> p : 0 ≤ ∫ (p : Space × Space), k r r p - k r sg p - (k sg r p - k sg sg p)
  rw [integral_sub (by exact (I R R).sub (I R S)) (by exact (I S R).sub (I S S)),integral_sub (I R R) (I R S),integral_sub (I S R) (I S S),s,e R S,e S S] at p
  --> p : 0 ≤ ((∫ (a : Space × Space), k r r a) - ∫ (x : Space), r x * ∫ (y : Space), KK x y * sg y) - ((∫ (x : Space), r x * ∫ (y : Space), KK x y * sg y) - ∫ (x : Space), sg x * ∫ (y : Space), KK x y * sg y)
  simp only [VHe,mul_comm _ (VH _)] at p
  --> p : 0 ≤ ((∫ (a : Space × Space), k r r a) - ∫ (x : Space), VH x * r x) - ((∫ (x : Space), VH x * r x) - ∫ (x : Space), VH x * sg x)
  let g (a:Fin 18×Fin 18)(x):=φ a.1 x*φ a.2 x
  have G (a):Rapid (g a) := by unfold g;/-> ⊢ Rapid fun x => φ a.1 x * φ a.2 x -/ fun_prop
  have i1:=(Electrostatics.integrable R R).const_mul 2
  --> i1 : Integrable (fun x => 2 * (r x.1 * r x.2 / ‖x.1 - x.2‖)) volume
  have i2:=integrable_finset_sum univ fun a _=>Electrostatics.integrable (G a) (G a)
  --> i2 : Integrable (fun a => ∑ i, g i a.1 * g i a.2 / ‖a.1 - a.2‖) volume
  have i3:=(integrable_finset_sum univ fun a _=>((G a).tensor (G a)).integrable).const_mul 0.85
  --> i3 : Integrable (fun x => 0.85 * ∑ i, g i x.1 * g i x.2) volume
  have ne:∀ᵐ p:Space×Space,p.1≠p.2 := (Measure.ae_prod_iff_ae_ae (measurableSet_eq_fun measurable_fst measurable_snd).compl).2 (.of_forall fun x=>(volume.ae_ne x).mono fun _ h=>h.symm)
  have l:=integral_mono_ae ((I R R).add i2) (i1.add i3) (ne.mono fun ⟨x,y⟩ n=>by
    --> x✝ : Space × Space;  x y : Space;  n : (x, y).1 ≠ (x, y).2
    --> ⊢ (k r r + fun a => ∑ i, g i a.1 * g i a.2 / ‖a.1 - a.2‖) (x, y) ≤ ((fun x => 2 * (r x.1 * r x.2 / ‖x.1 - x.2‖)) + fun x => 0.85 * ∑ i, g i x.1 * g i x.2) (x, y)
    obtain ⟨a,b⟩:=le_min_iff.1 (rad h _ (norm_sub_pos_iff.2 n)).1
    --> a : -RS 3 (‖(x, y).1 - (x, y).2‖ ^ 2) ≤ 2 / ‖(x, y).1 - (x, y).2‖
    --> b : -RS 3 (‖(x, y).1 - (x, y).2‖ ^ 2) ≤ 1 / ‖(x, y).1 - (x, y).2‖ + 0.85
    simp only [←KKe] at a b
    --> a : KK x y ≤ 2 / ‖x - y‖;  b : KK x y ≤ 1 / ‖x - y‖ + 0.85
    have c:∑ a,g a x*g a y=(∑ i,φ i x*φ i y)^2 := by rw [sq,sum_mul_sum,Fintype.sum_prod_type];congr! 2;simp only [g];/-> x✝¹ : Fin 18;  a✝¹ : x✝¹ ∈ univ;  x✝ : Fin 18;  a✝ : x✝ ∈ univ  ⊢ φ x✝¹ x * φ x✝ x * (φ x✝¹ y * φ x✝ y) = φ x✝¹ x * φ x✝¹ y * (φ x✝ x * φ x✝ y) -/ ring
    have d:(∑ i,φ i x*φ i y)^2≤r x*r y := sum_mul_sq_le_sq_mul_sq _ _ _
    simp only [Pi.add_apply,←sum_div,c,k]
    --> ⊢ KK x y * (r x * r y) + (∑ i, φ i x * φ i y) ^ 2 / ‖x - y‖ ≤ 2 * (r x * r y / ‖x - y‖) + 0.85 * (∑ i, φ i x * φ i y) ^ 2
    simp only [div_eq_mul_inv] at a b ⊢
    --> a : KK x y ≤ 2 * ‖x - y‖⁻¹;  b : KK x y ≤ 1 * ‖x - y‖⁻¹ + 0.85
    --> ⊢ KK x y * (r x * r y) + (∑ i, φ i x * φ i y) ^ 2 * ‖x - y‖⁻¹ ≤ 2 * (r x * r y * ‖x - y‖⁻¹) + 0.85 * (∑ i, φ i x * φ i y) ^ 2
    linarith [mul_le_mul_of_nonneg_left a (sub_nonneg.2 d),mul_le_mul_of_nonneg_left b (sq_nonneg (∑ i,φ i x*φ i y))])
  --> l : ∫ (x : Space × Space), (k r r + fun a => ∑ i, g i a.1 * g i a.2 / ‖a.1 - a.2‖) x ≤ ∫ (x : Space × Space), ((fun x => 2 * (r x.1 * r x.2 / ‖x.1 - x.2‖)) + fun x => 0.85 * ∑ i, g i x.1 * g i x.2) x
  rw [integral_add' (I R R) i2,integral_add' i1 i3,integral_const_mul,integral_const_mul,integral_finsetSum _ fun a _=>Electrostatics.integrable (G a) (G a),integral_finsetSum _ fun a _=>((G a).tensor (G a)).integrable] at l
  --> l : (∫ (a : Space × Space), k r r a) + ∑ i, ∫ (a : Space × Space), g i a.1 * g i a.2 / ‖a.1 - a.2‖ ≤ (2 * ∫ (a : Space × Space), r a.1 * r a.2 / ‖a.1 - a.2‖) + 0.85 * ∑ i, ∫ (a : Space × Space), g i a.1 * g i a.2
  have d {f}(a:Rapid f):∫ p:Space×Space,f p.1*f p.2/‖p.1-p.2‖=DD f f := integral_prod _ (Electrostatics.integrable a a)
  have n:∑ a,∫ p:Space×Space,g a p.1*g a p.2=18 := by
    simp only [Measure.volume_eq_prod,integral_prod_mul];simp only [g,o.2,Fintype.sum_prod_type];/-> ⊢ (∑ x, ∑ x_1, (if x = x_1 then 1 else 0) * if x = x_1 then 1 else 0) = 18 -/ simp
  rw [n,d R] at l;simp only [fun a=>d (G a),Fintype.sum_prod_type] at l
  --> l : (∫ (a : Space × Space), k r r a) + ∑ x, ∑ y, DD (g (x, y)) (g (x, y)) ≤ 2 * DD r r + 0.85 * 18
  change 2*(∫ x,VH x*r x)-_-_≤2*DD r r-∑ i,∑ j,DD (g (i,j)) (g (i,j))
  --> ⊢ ((2 * ∫ (x : Space), VH x * r x) - ∫ (x : Space), VH x * sg x) - 0.85 * 18 ≤ 2 * DD r r - ∑ i, ∑ j, DD (g (i, j)) (g (i, j))
  linarith
end
end

-- Module Du
section
open MeasureTheory Finset Real QM Numerics Filter Topology
noncomputable section
lemma gl (f:Space→ℝ)(h:Test f)(c:Space)(t:ℝ):∫ x,exp (-t^2*‖x-c‖^2)*lap f x=∫ x,(4*t^4*‖x-c‖^2-6*t^2)*exp (-t^2*‖x-c‖^2)*f x := by
  have e:gto (t^2) c 0=fun x=>exp (-t^2*‖x-c‖^2) := by ext x;/-> x : Space  ⊢ gto (t ^ 2) c 0 x = rexp (-t ^ 2 * ‖x - c‖ ^ 2) -/ simp [gto]
  have l (x):lap (gto (t^2) c 0) x=(4*t^4*‖x-c‖^2-6*t^2)*exp (-t^2*‖x-c‖^2) := by
    rw [lap_gto];simp only [gto];generalize exp _=z
    --> z : ℝ
    --> ⊢ ∑ x_1, (↑(0 x_1) * (↑(0 x_1) - 1) * ((∏ x_2, (x.ofLp x_2 - c.ofLp x_2) ^ Function.update 0 x_1 (0 x_1 - 2) x_2) * z) - 2 * t ^ 2 * (2 * ↑(0 x_1) + 1) * ((∏ x_2, (x.ofLp x_2 - c.ofLp x_2) ^ 0 x_2) * z) + 4 * (t ^ 2) ^ 2 * ((∏ x_2, (x.ofLp x_2 - c.ofLp x_2) ^ Function.update 0 x_1 (0 x_1 + 2) x_2) * z)) = … * z
    simp [Fin.sum_univ_three,Fin.prod_univ_three,EuclideanSpace.norm_sq_eq];/-> ⊢ -(2 * t ^ 2 * z) + 4 * (t ^ 2) ^ 2 * ((x.ofLp 0 - c.ofLp 0) ^ 2 * z) + (-(2 * t ^ 2 * z) + 4 * (t ^ 2) ^ 2 * ((x.ofLp 1 - c.ofLp 1) ^ 2 * z)) + (-(2 * t ^ 2 * z) + 4 * (t ^ 2) ^ 2 * ((x.ofLp 2 - c.ofLp 2) ^ 2 * z)) = (4 * t ^ 4 * ((x.ofLp 0 - c.ofLp 0) ^ 2 + (x.ofLp 1 - c.ofLp 1) ^ 2 + (x.ofLp 2 - c.ofLp 2) ^ 2) - 6 * t ^ 2) * z -/ ring
  have s:ContDiff ℝ (⊤:ℕ∞) (gto (t^2) c 0) := by
    rw [e];/-> ⊢ ContDiff ℝ ↑⊤ fun x => rexp (-t ^ 2 * ‖x - c‖ ^ 2) -/ exact (contDiff_const.mul ((contDiff_id.sub contDiff_const).norm_sq ℝ)).exp
  simp only [←l];simp only [←fun x=>congrFun e x]
  --> ⊢ ∫ (x : Space), gto (t ^ 2) c 0 x * lap f x = ∫ (x : Space), lap (gto (t ^ 2) c 0) x * f x
  generalize gto (t^2) c 0=g at s
  --> g : Space → ℝ;  s : ContDiff ℝ (↑⊤) g  ⊢ ∫ (x : Space), g x * lap f x = ∫ (x : Space), lap g x * f x
  have p {g:Space→ℝ}(s:ContDiff ℝ (⊤:ℕ∞) g)(v):ContDiff ℝ (⊤:ℕ∞) (pd v g) := (s.fderiv_right (by simp)).clm_apply contDiff_const
  simp only [lap,mul_sum,sum_mul]
  --> ⊢ ∫ (x : Space), ∑ i, g x * pd (unit i) (pd (unit i) f) x = ∫ (x : Space), ∑ i, pd (unit i) (pd (unit i) g) x * f x
  rw [integral_finsetSum _ fun k _=>((h.pd _).pd _).integrable_mul s.continuous,integral_finsetSum _ fun k _=>h.integrable_mul (p (p s _) _).continuous]
  --> ⊢ ∑ i, ∫ (a : Space), g a * pd (unit i) (pd (unit i) f) a = ∑ i, ∫ (a : Space), pd (unit i) (pd (unit i) g) a * f a
  refine sum_congr rfl fun k _=>?_
  --> k : Fin 3;  x✝ : k ∈ univ
  --> ⊢ ∫ (a : Space), g a * pd (unit k) (pd (unit k) f) a = ∫ (a : Space), pd (unit k) (pd (unit k) g) a * f a
  rw [(h.pd _).by_parts (s.of_le (by simp)),h.by_parts ((p s _).of_le (by simp)),neg_neg]
lemma lapT {f:Space→ℝ}(h:Test f):Test (lap f) := by unfold lap;fun_prop
lemma swp {f:Space→ℝ}(h:Test f)(K:ℝ→Space→ℝ)(k:Continuous fun p:ℝ×Space=>K p.1 p.2){m:ℝ}(hm:0≤ m):∫ x,(∫ t in 0..m,K t x)*f x=∫ t in 0..m,∫ x,K t x*f x := …  -- left out, as it's proved elsewhere
lemma poi {f:Space→ℝ}(h:Test f)(c:Space):∫ x,1/‖x-c‖*lap f x= -4*π*f c := …  -- left out, as it's proved elsewhere
lemma dualC {f g:Space→ℝ}(h:Test f)(hg:Rapid g){k:ℝ}(hk:0<k):2*(∫ x,g x*f x)-DD g g/(4*π*k)≤k*∫ x,gradSq f x := …  -- left out, as it's proved elsewhere
end
end

-- Module Lo
def Lo.Facts : Prop :=
  (((0 : ℝ) < Numerics.«kap») ∧ (∀ «i» : ℕ, «i» < (Numerics.«nG») → ((0 : ℝ) ≤ (Numerics.«gc» «i»)))) ∧
  (Numerics.psd (Numerics.«nG») fun «i» «j» : ℕ => (((if («i» = «j») then (Numerics.«mD» «i») else (0 : ℝ)) - (((Numerics.«mD» «i») * (Numerics.«mC» «i» «j»)) * (Numerics.«mD» «j»))) + (∑ «k» ∈ Finset.range (Numerics.«nK»), (((Numerics.«mR» «i» «k») * (Numerics.«mY» «j» «k»)) + ((Numerics.«mZ» «i» «k») * (Numerics.«mZ» «j» «k»)))))) ∧
  True
section
open MeasureTheory Finset Real QM Numerics Filter Topology
noncomputable section
lemma gap (i):0<ga i := lt_max_of_lt_right (by norm_num)
def gg (i:ℕ) := gs (ga i) (gp i)
@[fun_prop] lemma ggT (i):Trial (gg i) := gsT (gap i) _
lemma mCs (i j):mC0 i j=mC0 j i := by
  simp only [mC0,cou,add_comm (ga i),mul_comm (ga i),sub_sq_comm (gp i _)]
lemma mCe (i j):mC i j=mC0 i j := by
  unfold mC mC1;/-> ⊢ (if j ≤ i then if j ≤ i then mC0 i j else 0 else if i ≤ j then mC0 j i else 0) = mC0 i j -/ split_ifs <;> first | rfl | omega | exact mCs _ _
lemma alg (h:Lo.Facts)(b:ℕ→ℝ)(T:ℝ)(H:∀c:ℕ→ℝ,2*∑ i∈range nG,c i*b i-∑ i∈range nG,c i*∑ j∈range nG,mC i j*c j≤T):∑ i∈range nG,mD i*b i^2≤T+∑ k∈range nK,(∑ i∈range nG,mZ i k*b i)^2 := by
  let y (k):=∑ j∈range nG,mY j k*b j
  let w (i):=∑ k∈range nK,mW i k*y k
  let v (i):=∑ k∈range nK,mCW i k*y k
  let u (i):=∑ j∈range nG,mC i j*(mD j*b j)
  have as (s t:Finset ℕ)(a c:ℕ→ℝ)(M:ℕ→ℕ→ℝ):∑ i∈s,a i*∑ j∈t,M i j*c j=∑ j∈t,(∑ i∈s,a i*M i j)*c j := by
    simp only [mul_sum,sum_mul,mul_assoc];/-> ⊢ ∑ x ∈ s, ∑ i ∈ t, a x * (M x i * c i) = ∑ x ∈ t, ∑ x_1 ∈ s, a x_1 * (M x_1 x * c x) -/ exact sum_comm
  have tr (s t:Finset ℕ)(a c:ℕ→ℝ)(M:ℕ→ℕ→ℝ):∑ i∈s,a i*∑ j∈t,M i j*c j=∑ j∈t,c j*∑ i∈s,M i j*a i := by
    simp only [mul_sum];rw [sum_comm];congr! 2;/-> x✝¹ : ℕ;  a✝¹ : x✝¹ ∈ t;  x✝ : ℕ;  a✝ : x✝ ∈ s  ⊢ a x✝ * (M x✝ x✝¹ * c x✝¹) = c x✝¹ * (M x✝ x✝¹ * a x✝) -/ ring
  have a (i):∑ j∈range nG,mC i j*w j=v i := as _ _ _ _ _
  have c:∑ i∈range nG,w i*u i=∑ i∈range nG,mD i*b i*v i := by
    simp only [u,←a];rw [tr];congr! 4;/-> x✝¹ : ℕ;  a✝¹ : x✝¹ ∈ range nG;  x✝ : ℕ;  a✝ : x✝ ∈ range nG  ⊢ mC x✝ x✝¹ = mC x✝¹ x✝ -/ rw [mCe,mCe,mCs]
  let z (i):=∑ l∈range nK,mY i l*∑ j∈range nG,mW j l*v j
  have d:∑ i∈range nG,b i*z i=∑ i∈range nG,v i*w i := (tr _ _ _ _ _).trans ((sum_congr rfl fun _ _=>mul_comm _ _).trans (tr (range nK) (range nG) y v fun l j=>mW j l))
  have r (i):∑ k∈range nK,mR i k*y k=2*w i-2*mD i*v i-z i := by
    have this (l):∑ j∈range nG,mW j l*v j=∑ k∈range nK,mG l k*y k := as _ _ _ _ _
    simp only [z,this];rw [as _ _ (mY i) y mG];/-> ⊢ ∑ k ∈ range nK, mR i k * y k = 2 * w i - 2 * mD i * v i - ∑ j ∈ range nK, (∑ i_1 ∈ range nK, mY i i_1 * mG i_1 j) * y j -/ simp only [mR,sub_mul,sum_sub_distrib,w,v,mul_sum,mul_assoc]
  let m (k):=∑ i∈range nG,mZ i k*b i
  let n (i):=∑ k∈range nK,mZ i k*m k
  have e:∑ i∈range nG,b i*n i=∑ k∈range nK,m k^2 := by simp only [sq];/-> ⊢ ∑ i ∈ range nG, b i * n i = ∑ x ∈ range nK, m x * m x -/ exact tr _ _ _ _ _
  have p:=h.2.1 b
  have row (i)(hi:i∈range nG):∑ j∈range nG,b i*((if i=j then mD i else 0)-mD i*mC i j*mD j+∑ k∈range nK,(mR i k*mY j k+mZ i k*mZ j k))*b j=b i*(mD i*b i-mD i*u i+((2*w i-2*mD i*v i-z i)+n i)) := by
    simp only [mul_assoc (b i),←mul_sum];congr 1
    --> ⊢ ∑ i_1 ∈ range nG, ((if i = i_1 then mD i else 0) - mD i * mC i i_1 * mD i_1 + ∑ k ∈ range nK, (mR i k * mY i_1 k + mZ i k * mZ i_1 k)) * b i_1 = mD i * b i - mD i * u i + …
    rw [←r];simp only [y,n,m];rw [as,as]
    --> ⊢ … = mD i * b i - mD i * u i + (∑ j ∈ range nG, (∑ i_1 ∈ range nK, mR i i_1 * mY j i_1) * b j + ∑ j ∈ range nG, (∑ i_1 ∈ range nK, mZ i i_1 * mZ j i_1) * b j)
    simp only [sum_add_distrib,add_mul,sub_mul,sum_sub_distrib,ite_mul,zero_mul,sum_ite_eq,hi,if_true,u,mul_sum,mul_assoc]
  beta_reduce at p
  rw [sum_congr rfl row] at p
  --> p : 0 ≤ ∑ x ∈ range nG, b x * (mD x * b x - mD x * u x + (2 * w x - 2 * mD x * v x - z x + n x))
  have q:=H fun i=>mD i*b i+w i
  --> q : 2 * ∑ i ∈ range nG, (mD i * b i + w i) * b i - ∑ i ∈ range nG, (mD i * b i + w i) * ∑ j ∈ range nG, mC i j * (mD j * b j + w j) ≤ T
  have this (i):∑ j∈range nG,mC i j*(mD j*b j+w j)=u i+v i := by simp only [mul_add,sum_add_distrib,a,u]
  simp only [this] at q
  --> q : 2 * ∑ i ∈ range nG, (mD i * b i + w i) * b i - ∑ x ∈ range nG, (mD x * b x + w x) * (u x + v x) ≤ T
  have:∑ i∈range nG,b i*(mD i*b i-mD i*u i+((2*w i-2*mD i*v i-z i)+n i))+∑ i∈range nG,mD i*b i^2=2*∑ i∈range nG,(mD i*b i+w i)*b i-∑ i∈range nG,(mD i*b i+w i)*(u i+v i)+∑ i∈range nG,b i*n i+∑ i∈range nG,w i*u i-∑ i∈range nG,mD i*b i*v i-∑ i∈range nG,b i*z i+∑ i∈range nG,v i*w i := by
    simp only [mul_sum,←sum_add_distrib,←sum_sub_distrib];/-> ⊢ ∑ x ∈ range nG, (b x * (mD x * b x - mD x * u x + (2 * w x - 2 * mD x * v x - z x + n x)) + mD x * b x ^ 2) = ∑ x ∈ range nG, (2 * ((mD x * b x + w x) * b x) - (mD x * b x + w x) * (u x + v x) + b x * n x + w x * u x - mD x * b x * v x - b x * z x + v x * w x) -/ exact sum_congr rfl fun i _=>by ring
  change _≤T+∑ k∈range nK,m k^2
  --> ⊢ ∑ i ∈ range nG, mD i * b i ^ 2 ≤ T + ∑ k ∈ range nK, m k ^ 2
  linarith only [this,p,q,c,d,e]
lemma poin {a:ℝ}(h:0<a)(p){f:Space→ℝ}(t:Trial f):2*a*((∫ x,gs a p x*f x^2)-√(a/π)^3*(∫ x,gs a p x*f x)^2)≤∫ x,gs a p x*gradSq f x := by
  have q:=gaussian_poincare h (pt p) 1 t
  --> q : (2 * a * ↑1 * ∫ (x : Space), rexp (-a * ‖x - pt p‖ ^ 2) * f x ^ 2) - ∑ m ∈ shellsBelow 1, 2 * a * (↑1 - ↑(m 0) - ↑(m 1) - ↑(m 2)) * (∫ (x : Space), oscillatorState (fun x => a) (pt p) m x * rexp (-(a / 2) * ‖x - pt p‖ ^ 2) * f x) ^ 2 ≤ ∫ (x : Space), rexp (-a * ‖x - pt p‖ ^ 2) * gradSq f x
  have this (x):oscillatorState (fun _=>a) (pt p) ![0,0,0] x*exp (-(a/2)*‖x-pt p‖^2)=√(√(a/π))^3*gs a p x := by
    have e:(![0,0,0]:Fin 3→ℕ)=fun _=>0 := by decide
    --> e : ![0, 0, 0] = fun x => 0
    simp only [e,oscillatorState,oscillatorMode,Polynomial.hermite_zero,map_one,Nat.factorial_zero,Nat.cast_one,div_one,mul_one,prod_mul_distrib,prod_const,card_fin,←exp_sum,mul_assoc,←exp_add,gs]
    --> ⊢ √√(a / π) ^ 3 * rexp (∑ x_1, -(a / 2) * (x.ofLp x_1 - (pt p).ofLp x_1) ^ 2 + -(a / 2) * ‖x - pt p‖ ^ 2) = √√(a / π) ^ 3 * rexp (-a * ‖x - pt p‖ ^ 2)
    congr 2;simp [EuclideanSpace.norm_sq_eq,Fin.sum_univ_three];/-> ⊢ -(a / 2 * (x.ofLp 2 - (pt p).ofLp 2) ^ 2) + (-(a / 2 * (x.ofLp 1 - (pt p).ofLp 1) ^ 2) + -(a / 2 * (x.ofLp 0 - (pt p).ofLp 0) ^ 2)) + -(a / 2 * ((x.ofLp 0 - (pt p).ofLp 0) ^ 2 + (x.ofLp 1 - (pt p).ofLp 1) ^ 2 + (x.ofLp 2 - (pt p).ofLp 2) ^ 2)) = -(a * ((x.ofLp 0 - (pt p).ofLp 0) ^ 2 + (x.ofLp 1 - (pt p).ofLp 1) ^ 2 + (x.ofLp 2 - (pt p).ofLp 2) ^ 2)) -/ ring
  --> this : ∀ (x : Space), oscillatorState (fun x => a) (pt p) ![0, 0, 0] x * rexp (-(a / 2) * ‖x - pt p‖ ^ 2) = √√(a / π) ^ 3 * gs a p x
  rw [sum_shellsBelow] at q
  --> q : … - ∑ i ∈ range 1, ∑ j ∈ range (1 - i), ∑ k ∈ range (1 - i - j), 2 * a * (↑1 - ↑(![i, j, k] 0) - ↑(![i, j, k] 1) - ↑(![i, j, k] 2)) * (∫ (x : Space), oscillatorState (fun x => a) (pt p) ![i, j, k] x * rexp (-(a / 2) * ‖x - pt p‖ ^ 2) * f x) ^ 2 ≤ …
  simp only [sum_range_one,Nat.sub_zero,this] at q
  --> q : … - 2 * a * (↑1 - ↑(![0, 0, 0] 0) - ↑(![0, 0, 0] 1) - ↑(![0, 0, 0] 2)) * (∫ (x : Space), √√(a / π) ^ 3 * gs a p x * f x) ^ 2 ≤ …
  simp only [mul_assoc,integral_const_mul,mul_pow,pow_right_comm _ 3 2,sq_sqrt (sqrt_nonneg _)] at q
  --> q : 2 * (a * (↑1 * …)) - 2 * (a * (… * (√(a / π) ^ 3 * (∫ (a_1 : Space), gs a p a_1 * f a_1) ^ 2))) ≤ …
  refine le_trans (le_of_eq ?_) q
  --> ⊢ … = 2 * (a * (↑1 * ∫ (x : Space), rexp (-a * ‖x - pt p‖ ^ 2) * f x ^ 2)) - 2 * (a * ((↑1 - ↑(![0, 0, 0] 0) - ↑(![0, 0, 0] 1) - ↑(![0, 0, 0] 2)) * (√(a / π) ^ 3 * (∫ (a_1 : Space), gs a p a_1 * f a_1) ^ 2)))
  simp [gs];/-> ⊢ 2 * a * ((∫ (x : Space), rexp (-(a * ‖x - pt p‖ ^ 2)) * f x ^ 2) - √(a / π) ^ 3 * (∫ (x : Space), rexp (-(a * ‖x - pt p‖ ^ 2)) * f x) ^ 2) = 2 * (a * ∫ (x : Space), rexp (-(a * ‖x - pt p‖ ^ 2)) * f x ^ 2) - 2 * (a * (√(a / π) ^ 3 * (∫ (a_1 : Space), rexp (-(a * ‖a_1 - pt p‖ ^ 2)) * f a_1) ^ 2)) -/ ring
def mu (k:ℕ)(x:Space):ℝ := ∑ i∈range nG,mZ i k*gg i x
lemma rap (h:Ra.Facts)(c i)(hi:i∈range (9*126)):0<ra (ty c) (48+i) := (h.2.2.2.1 _ ((ty3 c).trans (by omega))).2 _ (by rw [rn,if_neg (ty3 c).ne];have:=mem_range.1 hi;/-> this : i < 9 * 126  ⊢ 48 + i < 48 + 9 * 126 -/ omega)
lemma VHs:VH=fun x=>∑ p∈range 12×ˢrange (9*126),rc (ty p.1) (48+p.2)*gs (ra (ty p.1) (48+p.2)) (RR p.1) x := by
  ext x;/-> x : Space  ⊢ VH x = ∑ p ∈ range 12 ×ˢ range (9 * 126), rc (ty p.1) (48 + p.2) * gs (ra (ty p.1) (48 + p.2)) (RR p.1) x -/ simp only [VH,VSe _ (ty3 _),sum_product,gs]
lemma VHT (h:Ra.Facts):Trial VH := by
  rw [VHs];/-> ⊢ Trial fun x => ∑ p ∈ range 12 ×ˢ range (9 * 126), rc (ty p.1) (48 + p.2) * gs (ra (ty p.1) (48 + p.2)) (RR p.1) x -/ exact Trial.sum _ fun p hp=>(gsT (rap h _ _ (mem_product.1 hp).2) _).const_mul _
lemma one (B:Bx.Facts)(R:Ra.Facts)(L:Lo.Facts){f:Space→ℝ}(t:Test f):-(cap 1+12*0.00092)*(∫ x,f x^2)-∑ k∈range nK,(∫ x,f x*mu k x)^2≤HH f f+∫ x,VH x*f x^2 := by
  have T:=t.trial;have V:=VHT R
  --> T : Trial f;  V : Trial VH
  have lin (c:ℕ→ℝ){g:Space→ℝ}(r:Rapid g):∫ x,(∑ i∈range nG,c i*gg i x)*g x=∑ i∈range nG,c i*∫ x,gg i x*g x := by
    simp only [sum_mul,mul_assoc];rw [integral_finsetSum _ (by intros;fun_prop)];/-> ⊢ ∑ i ∈ range nG, ∫ (a : Space), c i * (gg i a * g a) = ∑ i ∈ range nG, c i * ∫ (x : Space), gg i x * g x -/ simp only [integral_const_mul]
  have a:=alg L (fun i=>∫ x,gg i x*f x) (kap*∫ x,gradSq f x) fun c=>by
    --> c : ℕ → ℝ
    --> ⊢ (2 * ∑ i ∈ range nG, c i * ∫ (x : Space), gg i x * f x) - ∑ i ∈ range nG, c i * ∑ j ∈ range nG, mC i j * c j ≤ kap * ∫ (x : Space), gradSq f x
    have q:=dualC t (g:=fun x=>∑ i∈range nG,c i*gg i x) (by fun_prop) L.1.1
    --> q : (2 * ∫ (x : Space), (∑ i ∈ range nG, c i * gg i x) * f x) - (DD (fun x => ∑ i ∈ range nG, c i * gg i x) fun x => ∑ i ∈ range nG, c i * gg i x) / (4 * π * kap) ≤ kap * ∫ (x : Space), gradSq f x
    rw [lin c T.rapid,DD,repulsion_sum_sum _ _ _ _ (fun i _=>(ggT i).rapid) (fun i _=>(ggT i).rapid)] at q
    --> q : (2 * ∑ i ∈ range nG, c i * ∫ (x : Space), gg i x * f x) - (∑ i ∈ range nG, c i * ∑ j ∈ range nG, c j * ∫ (x : Space) (y : Space), gg i x * gg j y / ‖x - y‖) / (4 * π * kap) ≤ kap * ∫ (x : Space), gradSq f x
    simp only [mul_comm (mC _ _)]
    --> ⊢ … - ∑ x ∈ range nG, c x * ∑ x_1 ∈ range nG, c x_1 * mC x x_1 ≤ kap * ∫ (x : Space), gradSq f x
    simp only [mCe,mC0,←gsD (gap _) (gap _),DD]
    --> ⊢ … - ∑ x ∈ range nG, c x * ∑ x_1 ∈ range nG, c x_1 * ((∫ (x_2 : Space) (y : Space), gs (ga x) (gp x) x_2 * gs (ga x_1) (gp x_1) y / ‖x_2 - y‖) / (4 * π * kap)) ≤ kap * ∫ (x : Space), gradSq f x
    simpa only [sum_div,mul_div_assoc,gg] using q
  --> a : ∑ i ∈ range nG, mD i * (∫ (x : Space), gg i x * f x) ^ 2 ≤ (kap * ∫ (x : Space), gradSq f x) + ∑ k ∈ range nK, (∑ i ∈ range nG, mZ i k * ∫ (x : Space), gg i x * f x) ^ 2
  have b:∑ i∈range nG,gc i*(∫ x,gg i x*f x^2)-∑ i∈range nG,mD i*(∫ x,gg i x*f x)^2≤(∑ i∈range nG,gc i/ga i*∫ x,gg i x*gradSq f x)/2 := by
    rw [←sum_sub_distrib,sum_div];refine sum_le_sum fun i hi=>?_
    --> i : ℕ;  hi : i ∈ range nG
    --> ⊢ (gc i * ∫ (x : Space), gg i x * f x ^ 2) - … ≤ (gc i / ga i * ∫ (x : Space), gg i x * gradSq f x) / 2
    have p:=gap i;have:=L.1.2 i (mem_range.1 hi)
    --> p : 0 < ga i;  this : 0 ≤ gc i
    have q:=mul_le_mul_of_nonneg_left (poin p (gp i) T) (show 0≤gc i/ga i/2 by positivity)
    --> q : gc i / ga i / 2 * (2 * ga i * ((∫ (x : Space), gs (ga i) (gp i) x * f x ^ 2) - √(ga i / π) ^ 3 * (∫ (x : Space), gs (ga i) (gp i) x * f x) ^ 2)) ≤ gc i / ga i / 2 * ∫ (x : Space), gs (ga i) (gp i) x * gradSq f x
    refine le_trans (le_of_eq ?_) (q.trans (le_of_eq ?_)) <;> simp only [mD,gg] <;> field_simp
  have c:∫ x,(∑ i∈range nG,gc i/ga i*gg i x)*gradSq f x≤∫ x,cap 0*gradSq f x := integral_mono (by fun_prop) (by fun_prop) fun x=>mul_le_mul_of_nonneg_right (box2 B x).1 (by unfold gradSq;/-> x : Space  ⊢ 0 ≤ ∑ k, pd (unit k) f x ^ 2 -/ positivity)
  rw [lin _ (by fun_prop),integral_const_mul] at c
  --> c : ∑ i ∈ range nG, gc i / ga i * ∫ (x : Space), gg i x * gradSq f x ≤ cap 0 * ∫ (a : Space), gradSq f a
  have d:∫ x,VN x*f x^2≤∫ x,(VH x*f x^2+(cap 1+12*0.00092)*f x^2+(∑ i∈range nG,gc i*gg i x)*f x^2+0.0000041*∑ c∈range 12,1/‖x-pt (RR c)‖^2*f x^2) := by
    refine integral_mono_ae (by fun_prop) (by fun_prop) ?_
    --> ⊢ (fun x => VN x * f x ^ 2) ≤ᵐ[volume] fun x => …
    filter_upwards [ae_all_iff.2 fun c=>volume.ae_ne (pt (RR c))] with x hx
    --> x : Space;  hx : ∀ (i : ℕ), x ≠ pt (RR i)  ⊢ VN x * f x ^ 2 ≤ …
    have q:VN x≤∑ c∈range 12,(RS (ty c) (‖x-pt (RR c)‖^2)+0.00092+0.0000041*(1/‖x-pt (RR c)‖^2)) := sum_le_sum fun c _=>by
      --> c : ℕ;  x✝ : c ∈ range 12
      --> ⊢ Zt (ty c) * (1 / ‖x - pt (RR c)‖) ≤ RS (ty c) (‖x - pt (RR c)‖ ^ 2) + 92e-5 + 41e-7 * (1 / ‖x - pt (RR c)‖ ^ 2)
      have p:=norm_sub_pos_iff.2 (hx c)
      --> p : 0 < ‖x - pt (RR c)‖
      refine (mul_le_mul_of_nonneg_right ((rad R _ p).2 _ (ty3 c)) (by positivity)).trans (le_of_eq ?_);/-> ⊢ (‖x - pt (RR c)‖ * (RS (ty c) (‖x - pt (RR c)‖ ^ 2) + 92e-5) + 41e-7 / ‖x - pt (RR c)‖) * (1 / ‖x - pt (RR c)‖) = … -/ field_simp
    simp only [RSe _ (ty3 _),sum_add_distrib,←mul_sum,sum_const,card_range,nsmul_eq_mul,Nat.cast_ofNat] at q
    --> q : VN x ≤ ∑ x_1 ∈ range 12, ∑ j ∈ range 48, uc (ty x_1) j * rexp (-ua j * ‖x - pt (RR x_1)‖ ^ 2) + ∑ x_1 ∈ range 12, VS (ty x_1) (‖x - pt (RR x_1)‖ ^ 2) + 12 * 92e-5 + 41e-7 * ∑ i ∈ range 12, 1 / ‖x - pt (RR i)‖ ^ 2
    have r:=(box2 B x).2
    --> r : ∑ c ∈ range 12, ∑ j ∈ range 48, uc (ty c) j * gs (ua j) (RR c) x ≤ cap 1 + ∑ i ∈ range nG, gc i * gs (ga i) (gp i) x
    rw [←sum_mul,←mul_assoc,←add_mul,←add_mul,←add_mul];refine mul_le_mul_of_nonneg_right ?_ (sq_nonneg _)
    --> ⊢ VN x ≤ VH x + (cap 1 + 12 * 92e-5) + ∑ i ∈ range nG, gc i * gg i x + 41e-7 * ∑ i ∈ range 12, 1 / ‖x - pt (RR i)‖ ^ 2
    simp only [gg,gs,VH] at r ⊢;/-> r : ∑ c ∈ range 12, ∑ j ∈ range 48, uc (ty c) j * rexp (-ua j * ‖x - pt (RR c)‖ ^ 2) ≤ cap 1 + ∑ i ∈ range nG, gc i * rexp (-ga i * ‖x - pt (gp i)‖ ^ 2)  ⊢ VN x ≤ ∑ c ∈ range 12, VS (ty c) (‖x - pt (RR c)‖ ^ 2) + (cap 1 + 12 * 92e-5) + ∑ i ∈ range nG, gc i * rexp (-ga i * ‖x - pt (gp i)‖ ^ 2) + … -/ linarith only [q,r]
  iterate 3 rw [integral_add (by fun_prop) (by fun_prop)] at d
  --> d : ∫ (x : Space), VN x * f x ^ 2 ≤ (((∫ (a : Space), VH a * f a ^ 2) + ∫ (a : Space), (cap 1 + 12 * 92e-5) * f a ^ 2) + ∫ (a : Space), (∑ i ∈ range nG, gc i * gg i a) * f a ^ 2) + ∫ (a : Space), 41e-7 * ∑ c ∈ range 12, 1 / ‖a - pt (RR c)‖ ^ 2 * f a ^ 2
  rw [lin _ (by fun_prop),integral_const_mul,integral_const_mul,integral_finsetSum _ (by intros;fun_prop)] at d
  --> d : ∫ (x : Space), VN x * f x ^ 2 ≤ (((∫ (a : Space), VH a * f a ^ 2) + (cap 1 + 12 * 92e-5) * ∫ (a : Space), f a ^ 2) + ∑ i ∈ range nG, gc i * ∫ (x : Space), gg i x * f x ^ 2) + 41e-7 * ∑ i ∈ range 12, ∫ (a : Space), 1 / ‖a - pt (RR i)‖ ^ 2 * f a ^ 2
  have e:=sum_le_sum (s:=range 12) fun c _=>hardy t (pt (RR c))
  --> e : ∑ i ∈ range 12, ∫ (x : Space), 1 / ‖x - pt (RR i)‖ ^ 2 * f x ^ 2 ≤ ∑ i ∈ range 12, 4 * ∫ (x : Space), gradSq f x
  simp only [sum_const,card_range,nsmul_eq_mul,Nat.cast_ofNat] at e
  --> e : ∑ i ∈ range 12, ∫ (x : Space), 1 / ‖x - pt (RR i)‖ ^ 2 * f x ^ 2 ≤ 12 * (4 * ∫ (x : Space), gradSq f x)
  rw [HH,form₁_self (by fun_prop) T]
  --> ⊢ … ≤ ((∫ (x : Space), gradSq f x) / 2 + ∫ (x : Space), -VN x * f x ^ 2) + ∫ (x : Space), VH x * f x ^ 2
  simp only [mul_comm (f _),mu,lin _ T.rapid,neg_mul,integral_neg]
  --> ⊢ -((cap 1 + 12 * 92e-5) * ∫ (x : Space), f x ^ 2) - ∑ x ∈ range nK, (∑ i ∈ range nG, mZ i x * ∫ (x : Space), gg i x * f x) ^ 2 ≤ ((∫ (x : Space), gradSq f x) / 2 + -∫ (a : Space), VN a * f a ^ 2) + ∫ (x : Space), VH x * f x ^ 2
  rw [kap] at a;/-> a : … ≤ (((1 - cap 0) / 2 - 48 * 41e-7) * ∫ (x : Space), gradSq f x) + … -/ linarith only [a,b,c,d,e]
theorem low (B:Bx.Facts)(R:Ra.Facts)(L:Lo.Facts)(φ:Fin 18→Space→ℝ)(o:AreOrbitals φ):loB≤hartreeFock nuclei φ φ := by
  have t (i):Test (φ i) := ⟨(o.1 i).1,(o.1 i).2⟩
  have T (i):=(t i).trial;have V:=VHT R
  --> T : ∀ (i : Fin 18), Trial (φ i);  V : Trial VH
  have a:=two R φ o
  --> a : ((2 * ∫ (x : Space), VH x * ∑ i, φ i x ^ 2) - ∫ (x : Space), VH x * sg x) - 0.85 * 18 ≤ EE φ
  have b:=sum_le_sum (s:=univ) fun i _=>one B R L (t i)
  --> b : ∑ i, ((-(cap 1 + 12 * 92e-5) * ∫ (x : Space), φ i x ^ 2) - ∑ k ∈ range nK, (∫ (x : Space), φ i x * mu k x) ^ 2) ≤ ∑ i, (HH (φ i) (φ i) + ∫ (x : Space), VH x * φ i x ^ 2)
  have n (i):∫ x,φ i x^2=1 := by simp [sq,o.2]
  simp only [n,sum_sub_distrib,sum_add_distrib,sum_const,card_fin,nsmul_eq_mul,Nat.cast_ofNat] at b
  --> b : 18 * (-(cap 1 + 12 * 92e-5) * 1) - ∑ x, ∑ k ∈ range nK, (∫ (x_1 : Space), φ x x_1 * mu k x_1) ^ 2 ≤ ∑ x, HH (φ x) (φ x) + ∑ x, ∫ (x_1 : Space), VH x_1 * φ x x_1 ^ 2
  have c:∑ i,∑ k∈range nK,(∫ x,φ i x*mu k x)^2≤∑ i∈range nG,mRow i := by
    rw [sum_comm];simp only [mRow];rw [sum_comm (s:=range nG)]
    --> ⊢ ∑ y ∈ range nK, ∑ x, (∫ (x_1 : Space), φ x x_1 * mu y x_1) ^ 2 ≤ ∑ y ∈ range nK, ∑ x ∈ range nG, mZ x y * ∑ x_1 ∈ range nG, ovl (ga x) (ga x_1) (∑ k ∈ range 3, (gp x k - gp x_1 k) ^ 2) * mZ x_1 y
    refine sum_le_sum fun k _=>(bessel univ (fun i _=>(T i).memLp) (fun i _ j _=>o.2 i j) (Trial.memLp (by unfold mu;fun_prop))).trans (le_of_eq ?_)
    --> k : ℕ;  x✝ : k ∈ range nK
    --> ⊢ ∫ (x : Space), mu k x ^ 2 = ∑ x ∈ range nG, mZ x k * ∑ x_1 ∈ range nG, … * mZ x_1 k
    simp only [←gsO (gap _) (gap _)];simp only [sq,mu]
    --> ⊢ ∫ (x : Space), (∑ i ∈ range nG, mZ i k * gg i x) * ∑ i ∈ range nG, mZ i k * gg i x = ∑ x ∈ range nG, mZ x k * ∑ x_1 ∈ range nG, (∫ (x_2 : Space), gs (ga x) (gp x) x_2 * gs (ga x_1) (gp x_1) x_2) * mZ x_1 k
    rw [integral_sum_mul_sum _ _ _ _ (by intros;fun_prop)];/-> ⊢ ∑ i ∈ range nG, ∑ j ∈ range nG, (mZ i k * ∫ (x : Space), gg i x * gg j x) * mZ j k = … -/ simp only [gg,mul_sum,mul_assoc]
  have d:∫ x,VH x*sg x=sself := by
    have this (x):sg x=∑ p∈range 12×ˢrange 9,sQ (ty p.1) p.2*gs (se (ty p.1) p.2) (RR p.1) x := by rw [sum_product,sg]
    simp only [VHs,this]
    --> ⊢ ∫ (x : Space), (∑ p ∈ range 12 ×ˢ range (9 * 126), rc (ty p.1) (48 + p.2) * gs (ra (ty p.1) (48 + p.2)) (RR p.1) x) * ∑ p ∈ range 12 ×ˢ range 9, sQ (ty p.1) p.2 * gs (se (ty p.1) p.2) (RR p.1) x = sself
    rw [integral_sum_mul_sum _ _ _ _ fun p hp q _=>((gsT (rap R _ _ (mem_product.1 hp).2) _).mul_tempered (seT _ _ _).tempered).integrable]
    --> ⊢ ∑ i ∈ range 12 ×ˢ range (9 * 126), ∑ j ∈ range 12 ×ˢ range 9, (rc (ty i.1) (48 + i.2) * ∫ (x : Space), gs (ra (ty i.1) (48 + i.2)) (RR i.1) x * gs (se (ty j.1) j.2) (RR j.1) x) * sQ (ty j.1) j.2 = sself
    simp only [sum_product,sself]
    --> ⊢ ∑ x ∈ range 12, ∑ x_1 ∈ range (9 * 126), ∑ x_2 ∈ range 12, ∑ x_3 ∈ range 9, (rc (ty x) (48 + x_1) * ∫ (x_4 : Space), gs (ra (ty x) (48 + x_1)) (RR x) x_4 * gs (se (ty x_2) x_3) (RR x_2) x_4) * sQ (ty x_2) x_3 = ∑ c ∈ range 12, ∑ i ∈ range (9 * 126), ∑ d ∈ range 12, ∑ j ∈ range 9, rc (ty c) (48 + i) * sQ (ty d) j * ovl (ra (ty c) (48 + i)) (se (ty d) j) (∑ k ∈ range 3, (RR c k - RR d k) ^ 2)
    refine sum_congr rfl fun c _=>sum_congr rfl fun i hi=>sum_congr rfl fun d _=>sum_congr rfl fun j _=>?_
    --> c : ℕ;  x✝² : c ∈ range 12;  i : ℕ;  hi : i ∈ range (9 * 126);  d : ℕ;  x✝¹ : d ∈ range 12;  j : ℕ
    --> x✝ : j ∈ range 9
    --> ⊢ (rc (ty c) (48 + i) * ∫ (x : Space), gs (ra (ty c) (48 + i)) (RR c) x * gs (se (ty d) j) (RR d) x) * sQ (ty d) j = …
    rw [gsO (rap R _ _ hi) (sep _ _)];/-> ⊢ rc (ty c) (48 + i) * … * sQ (ty d) j = rc (ty c) (48 + i) * sQ (ty d) j * ovl (ra (ty c) (48 + i)) (se (ty d) j) (∑ k ∈ range 3, (RR c k - RR d k) ^ 2) -/ ring
  rw [d] at a;simp only [mul_sum] at a;rw [integral_finsetSum _ (by intros;fun_prop)] at a
  --> a : (2 * ∑ i, ∫ (a : Space), VH a * φ i a ^ 2) - sself - 0.85 * 18 ≤ EE φ
  rw [hfe φ T,loB,nuce,nuclearRepulsion_nucleiOf,enuc];/-> ⊢ ∑ a ∈ range 12, ∑ b ∈ range a, Zt (ty a) * Zt (ty b) / √(∑ k ∈ range 3, (RR a k - RR b k) ^ 2) - sself - 0.85 * 18 - 36 * (cap 1 + 12 * 92e-5) - 2 * ∑ i ∈ range nG, mRow i ≤ ∑ a ∈ range 12, ∑ b ∈ range a, Zt (ty a) * Zt (ty b) / √(∑ k ∈ range 3, (RR a k - RR b k) ^ 2) + 2 * ∑ i, HH (φ i) (φ i) + EE φ -/ linarith only [a,b,c]
end
end

-- Module Main
def Main.Facts : Prop :=
  ((Numerics.«upB») < (-(180.05 : ℝ))) ∧
  ((-(213.783 : ℝ)) ≤ (Numerics.«loB»)) ∧
  True
theorem Facts.Up (h : _root_.Facts) : Up.Facts :=
  ⟨h.1, trivial⟩
theorem Facts.Bx (h : _root_.Facts) : Bx.Facts :=
  ⟨h.2.1, h.2.2.1, h.2.2.2.1, h.2.2.2.2.1, trivial⟩
theorem Facts.Ra (h : _root_.Facts) : Ra.Facts := …  -- left out, as it's much like another proof
theorem Facts.Lo (h : _root_.Facts) : Lo.Facts :=
  ⟨h.2.2.2.2.2.2.2.2.2.2.2.1, h.2.2.2.2.2.2.2.2.2.2.2.2.1, trivial⟩
theorem Facts.Main (h : _root_.Facts) : Main.Facts :=
  ⟨h.2.2.2.2.2.2.2.2.2.2.2.2.2.1, h.2.2.2.2.2.2.2.2.2.2.2.2.2.2.1, trivial⟩
section
theorem main : Facts → Claim (-213.783) ∧ ¬Claim (-180.05) := by
  intro h
  --> h : Facts
  obtain ⟨u,l,-⟩:=h.Main
  --> u : Numerics.upB < -180.05;  l : -213.783 ≤ Numerics.loB
  obtain ⟨φ,o,e⟩:=upp h.Up _ u
  --> φ : Fin 18 → Space → ℝ;  o : AreOrbitals φ;  e : hartreeFock nuclei φ φ < -180.05
  have b:∀E∈{E | ∃ φ : Fin 18 → Space → ℝ, AreOrbitals φ ∧ E = hartreeFock nuclei φ φ},Numerics.loB≤E := by
    rintro _ ⟨ψ,p,rfl⟩;/-> ψ : Fin 18 → Space → ℝ;  p : AreOrbitals ψ  ⊢ Numerics.loB ≤ hartreeFock nuclei ψ ψ -/ exact low h.Bx h.Ra h.Lo ψ p
  have x:Numerics.loB≤quantity := le_csInf ⟨_,φ,o,rfl⟩ b
  have y:quantity≤hartreeFock nuclei φ φ := csInf_le ⟨_,b⟩ ⟨φ,o,rfl⟩
  unfold Claim
  --> ⊢ -213.783 ≤ quantity ∧ ¬-180.05 ≤ quantity
  exact ⟨by linarith,by linarith⟩
end
```
